# Energy of the cluster BeLiBH₄: bounds proved in Lean

## Problem

I want rigorous lower and upper bounds on the ground-state energy of the cluster BeLiBH₄, in hartree. It has 16 electrons, whose total spin is free. The Hamiltonian is the nonrelativistic Coulomb one, with fixed point nuclei, and the energy includes their repulsion. The Lean file below gives their positions in bohr.

## Result

The exact value is between -65.497 and -49.0472. The bounds differ by 25% of the size of the lower one.

## The claim in Lean 4

```lean
import Mathlib

open MeasureTheory

abbrev Space := EuclideanSpace ℝ (Fin 3)

/-- `N` quantum particles: their masses, their potential energy, and a condition on their wave function. -/
structure Particles (N : ℕ) where
  mass : Fin N → ℝ
  potential : (Fin N → Space) → ℝ
  Allowed : ((Fin N → Space) → ℝ) → Prop

def Particles.IsState {N : ℕ} (S : Particles N) (ψ : (Fin N → Space) → ℝ) : Prop :=
  ContDiff ℝ (⊤ : ℕ∞) ψ ∧ HasCompactSupport ψ ∧ S.Allowed ψ ∧ ∫ x, ψ x ^ 2 = 1

noncomputable def kinetic {N : ℕ} (mass : Fin N → ℝ) (ψ : (Fin N → Space) → ℝ)
    (x : Fin N → Space) : ℝ :=
  ∑ i, ∑ k, fderiv ℝ ψ x (Pi.single i (EuclideanSpace.single k 1)) ^ 2 / (2 * mass i)

noncomputable def Particles.energy {N : ℕ} (S : Particles N) (ψ : (Fin N → Space) → ℝ) : ℝ :=
  ∫ x, (kinetic S.mass ψ x + S.potential x * ψ x ^ 2)

noncomputable def Particles.groundEnergy {N : ℕ} (S : Particles N) : ℝ :=
  sInf (S.energy '' {ψ | S.IsState ψ})

/-- The Pauli principle for electrons, of which the first `up` have spin up and the rest spin down. -/
def Pauli {N : ℕ} (up : ℕ) (ψ : (Fin N → Space) → ℝ) : Prop :=
  ∀ i j : Fin N, i ≠ j → (i.val < up ↔ j.val < up) → ∀ x, ψ (x ∘ Equiv.swap i j) = -ψ x

/-- The Coulomb energy of electrons at `x`, among nuclei given as (charge, position). -/
noncomputable def coulomb {N : ℕ} (nuclei : List (ℝ × Space)) (x : Fin N → Space) : ℝ :=
  ∑ i, ((∑ j ∈ Finset.Iio i, 1 / ‖x i - x j‖) - (nuclei.map fun n => n.1 / ‖x i - n.2‖).sum)

/-- The Coulomb repulsion of the nuclei, with each pair counted once. -/
noncomputable def nuclearRepulsion : List (ℝ × Space) → ℝ
  | [] => 0
  | n :: rest => (rest.map fun m => n.1 * m.1 / ‖n.2 - m.2‖).sum + nuclearRepulsion rest

/-- `N` electrons, `up` of them with spin up, among fixed nuclei. -/
noncomputable def molecule (N up : ℕ) (nuclei : List (ℝ × Space)) : Particles N where
  mass _ := 1
  potential x := coulomb nuclei x + nuclearRepulsion nuclei
  Allowed := Pauli up

/-- The same particles, with a further condition on their wave function. -/
def Particles.restrict {N : ℕ} (S : Particles N) (P : ((Fin N → Space) → ℝ) → Prop) : Particles N :=
  { S with Allowed := fun ψ => S.Allowed ψ ∧ P ψ }

/-- The same particles, with `V` added to their potential energy. -/
def Particles.perturb {N : ℕ} (S : Particles N) (V : (Fin N → Space) → ℝ) : Particles N :=
  { S with potential := fun x => S.potential x + V x }

/-- The energy levels, by the min-max principle. They are counted from 0, with multiplicity. -/
noncomputable def Particles.level {N : ℕ} (S : Particles N) (k : ℕ) : ℝ :=
  sInf {E | ∃ ψ : Fin (k + 1) → (Fin N → Space) → ℝ, ∀ c : Fin (k + 1) → ℝ, ∑ a, c a ^ 2 = 1 →
    S.IsState (∑ a, c a • ψ a) ∧ S.energy (∑ a, c a • ψ a) ≤ E}

noncomputable def mean {N : ℕ} (f ψ : (Fin N → Space) → ℝ) : ℝ :=
  ∫ x, f x * ψ x ^ 2

/-- The value of `A` in the ground state, or its least value if there are several: the lower limit of
`A ψ` as the energy of `ψ` tends to the lowest. -/
noncomputable def Particles.groundValue {N : ℕ} (S : Particles N) (A : ((Fin N → Space) → ℝ) → ℝ) : ℝ :=
  sSup {a | ∃ ε > 0, ∀ ψ, S.IsState ψ → S.energy ψ ≤ S.groundEnergy + ε → a ≤ A ψ}

noncomputable def nuclei : List (ℝ × Space) :=
  [(5, !₂[0.694, -1.176, 0]), (4, !₂[-1.963, 0.559, 0]), (3, !₂[2.537, 2.533, 0]),
   (1, !₂[2.568, -2.446, 0]), (1, !₂[-4.25, 1.64, 0]), (1, !₂[-0.775, -1.574, 1.818]),
   (1, !₂[-0.775, -1.574, -1.818])]

noncomputable def quantity : ℝ :=
  (molecule 16 8 nuclei).groundEnergy

def Claim (bound : ℝ) : Prop :=
  bound ≤ quantity
```

## Numerical facts

These assertions were checked in ball arithmetic. The proof assumes them, as the proposition `Facts` about exact real numbers, with their definitions in the namespace `Numerics`. A body of `...` stands for an array in the certificate.

```python
# Left out here: 62 repetitive lines, which define qm_gauss_derivative, qm_gauss_coefficient, qm_boys_down, qm_hermite_coulomb, qm_expansion, qm_product, qm_overlap, qm_slopes, qm_triple.

def px(a: Nat,k: Nat) -> Real: ...
def ZZ(a: Nat) -> Real:
    return real(5) if a==0 else real(4) if a==1 else real(3) if a==2 else real(1) if a==3 else real(1) if a==4 else real(1) if a==5 else real(1) if a==6 else real(0)
def XX(a: Nat,k: Nat) -> Real:
    return (real(0.694) if k==0 else real(-1.176) if k==1 else real(0)) if a==0 else (real(-1.963) if k==0 else real(0.559) if k==1 else real(0)) if a==1 else (real(2.537) if k==0 else real(2.533) if k==1 else real(0)) if a==2 else (real(2.568) if k==0 else real(-2.446) if k==1 else real(0)) if a==3 else (real(-4.25) if k==0 else real(1.64) if k==1 else real(0)) if a==4 else (real(-0.775) if k==0 else real(-1.574) if k==1 else real(1.818)) if a==5 else (real(-0.775) if k==0 else real(-1.574) if k==1 else real(-1.818)) if a==6 else px(a,k)
EN=sum(ZZ(a)*ZZ(b)/sqrt(sum((XX(a,k)-XX(b,k))**2 for k in range(3))) for a in range(7) for b in range(a))

def ex(p: Nat) -> Real: ...
def ce(p: Nat,k: Nat) -> Real: ...
def co(i: Nat,p: Nat) -> Real: ...
@table(54,54)
def es(p: Nat,q: Nat) -> Real:
    return ex(p)+ex(q)
@table(54,54,3)
def pc(p: Nat,q: Nat,k: Nat) -> Real:
    return (ex(p)*ce(p,k)+ex(q)*ce(q,k))/es(p,q)
@table(54,54)
def pk(p: Nat,q: Nat) -> Real:
    return prod(qm_product(ex(p),ce(p,k),0,ex(q),ce(q,k),0,0) for k in range(3))
@table(54,54)
def SS(p: Nat,q: Nat) -> Real:
    return prod(qm_overlap(ex(p),ce(p,k),0,ex(q),ce(q,k),0) for k in range(3))
def TT(p: Nat,q: Nat,k: Nat) -> Real:
    return prod(qm_slopes(ex(p),ce(p,j),0,ex(q),ce(q,j),0) if j==k else qm_overlap(ex(p),ce(p,j),0,ex(q),ce(q,j),0) for j in range(3))
def VV(p: Nat,q: Nat,a: Nat) -> Real:
    return 2*pi/es(p,q)*pk(p,q)*boys(0,es(p,q)*sum((pc(p,q,k)-XX(a,k))**2 for k in range(3)))
def GG(p: Nat,q: Nat,i: Nat,j: Nat) -> Real:
    return 2*pi**2*sqrt(pi/(es(p,q)+es(i,j)))/(es(p,q)*es(i,j))*pk(p,q)*pk(i,j)*boys(0,es(p,q)*es(i,j)/(es(p,q)+es(i,j))*sum((pc(p,q,k)-pc(i,j,k))**2 for k in range(3)))
@table(8,8)
def WW(i: Nat,j: Nat) -> Real:
    return sum(co(j,p)*sum(SS(p,q)*co(i,q) for q in range(54)) for p in range(54))-sum(WW(k,j)*WW(k,i)/WW(k,k) for k in range(i))
@table(8,54)
def UU(i: Nat,p: Nat) -> Real:
    return (co(i,p)-sum(WW(k,i)/sqrt(WW(k,k))*UU(k,p) for k in range(i)))/sqrt(WW(i,i))
@table(54,54)
def DD(p: Nat,q: Nat) -> Real:
    return sum(UU(i,p)*UU(i,q) for i in range(8))
def HH(p: Nat,q: Nat) -> Real:
    return sum(TT(p,q,k) for k in range(3))/2-sum(ZZ(a)*VV(p,q,a) for a in range(7))
assert all(0<ex(p) for p in range(54))
assert all(0<WW(i,i) for i in range(8))
assert EN+sum((DD(p,q)+DD(p,q))*HH(p,q) for p in range(54) for q in range(54))+sum(((DD(p,q)+DD(p,q))*(DD(i,j)+DD(i,j))-DD(p,j)*DD(q,i)-DD(p,j)*DD(q,i))*GG(p,q,i,j) for p in range(54) for q in range(54) for i in range(54) for j in range(54))/2 < -49.0472

def al(k: Nat) -> Real: ...
def vv(k: Nat) -> Real: ...
def ww(k: Nat) -> Real: ...
def cf(a: Nat,k: Nat) -> Real: ...
def qq(a: Nat,k: Nat) -> Real: ...
def ze(a: Nat) -> Real: ...
def bb(a: Nat,k: Nat) -> Real: ...
def lev(k: Nat) -> Real: ...
assert all(0<al(k) and 0<vv(k) for k in range(14))
assert all(0<ww(k) for k in range(24))
assert all(0<ze(a) for a in range(13))

@table(16385)
def ed(i: Nat) -> Real:
    return 0 if i>16383 else 1.5*i/(16384-real(i))
def ml(s: Real,u: Real,v: Real) -> Real:
    return min(s*u,s*v)
def dn(i: Nat,x: Real) -> Real:
    return x if i<16383 else 0
@table(16385,14)
def ga(i: Nat,k: Nat) -> Real:
    return exp(-al(k)*ed(i)**2)
def gl(s: Real,a: Nat,i: Nat) -> Real:
    return sum(ml(s*cf(a,k),dn(i,ga(i+1,k)),ga(i,k)) for k in range(14))
def dl(s: Real,a: Nat,i: Nat) -> Real:
    return sum(ml(s*(cf(a,k)*(-2*al(k))),ed(i)*dn(i,ga(i+1,k)),ed(i+1)*ga(i,k) if i<16383 else 1/(al(k)*ed(i))) for k in range(14))
def mm(x: Real,y: Real,u: Real,v: Real) -> Real:
    return min(ml(x,u,v),ml(y,u,v))
def xl(s: Real,a: Nat,i: Nat) -> Real:
    return mm(gl(s,a,i),-gl(-s,a,i),gl(1,a,i),-gl(-1,a,i))
def hl(s: Real,a: Nat,i: Nat) -> Real:
    return gl(s,a+13,i)+mm(gl(-s,a,i),-gl(-(-s),a,i),dl(1,a,i),-dl(-1,a,i))
def dv(i: Nat,x: Real) -> Real:
    return dn(i,x/ed(min(i+1,16383))) if 0<=x else x/ed(i)
def cl(a: Nat,i: Nat) -> Real:
    return xl(ze(a),a,i)+gl(1,a+13,i)-ZZ(a)
@table(13,16384)
def bl(a: Nat,i: Nat) -> Real:
    return dv(i,cl(a,i)-0.000000001)+xl(-ze(a)**2/8,a,i)+dl(1,a+13,i)/2+mm(dl(-1,a,i),-dl(1,a,i),dl(1,a,i),-dl(-1,a,i))/2
def sf(u: Real,r: Real) -> Real:
    return 2*u/sqrt(pi)*boys(0,u**2*r**2)
@table(16385,24,14)
def st(i: Nat,w: Nat,k: Nat) -> Real:
    return sf(1/sqrt(ww(w)+vv(k)),ed(i))
def Lo(a: Nat,c: Nat,i: Nat) -> Real:
    return xl(-1,a,i) if c==24 else hl(1,a,i) if c==25 else hl(-1,a,i) if c==26 else bl(a,i)+sum(ml(qq(a,k),dn(i,st(i+1,c,k)),st(i,c,k)) for k in range(14))
@table(15,13,16384,27)
def Tb(l: Nat,a: Nat,i: Nat,c: Nat) -> Real:
    return Lo(a,c,i) if l==0 else min(Tb(l-1,a,i,c),Tb(l-1,a,min(i+2**(l-1),16383),c))
assert all(0<=cl(a,0)-0.000000001 for a in range(13))
assert all(0<=xl(-1,a,i)+sum(ml(bb(a,k),1 if k==0 else dn(i,exp(-real(k)*ed(i+1))),exp(-real(k)*ed(i))) for k in range(6)) for a in range(13) for i in range(16384))

def bs(l: Nat,i: Nat,r: Real) -> Nat:
    return i if l==0 else bs(l-1,i+2**(l-1) if ed(i+2**(l-1))<r else i,r)
def lg(l: Nat,n: Nat) -> Nat:
    return 0 if l==0 else l if 2**l<=n else lg(l-1,n)
@table(24)
def se(w: Nat) -> Real:
    return 1/sqrt(2*pi*ww(w))
@table(13,3)
def XT(a: Nat,k: Nat) -> Real:
    return XX(a,k)
def cell(x: Real,y: Real,z: Real,r: Real) -> Nat:
    @table(13)
    def R(a: Nat) -> Real:
        return sqrt((x-XT(a,0))**2+(y-XT(a,1))**2+(z-XT(a,2))**2)
    @table(13)
    def I(a: Nat) -> Nat:
        return bs(14,0,R(a)-r)
    @table(13)
    def K(a: Nat) -> Nat:
        return bs(14,0,R(a)+r)+1
    @table(13)
    def L(a: Nat) -> Nat:
        return lg(14,K(a)-I(a))
    @table(13)
    def J(a: Nat) -> Nat:
        return K(a)-2**L(a)
    def B(a: Nat,c: Nat) -> Real:
        return min(Tb(L(a),a,I(a),c),Tb(L(a),a,J(a),c))
    @table(13)
    def H(a: Nat) -> Real:
        return (B(a,25)-B(a,26))/2
    t=1+sum(B(a,24) for a in range(13))
    v=sqrt(sum(H(a)/R(a)*(x-XT(a,0)) for a in range(13))**2+sum(H(a)/R(a)*(y-XT(a,1)) for a in range(13))**2+sum(H(a)/R(a)*(z-XT(a,2)) for a in range(13))**2)+sum(H(a)-B(a,25)+abs(H(a))*(r/sqrt(R(a)*(R(a)-r)) if 1.2*r<R(a) else 2) for a in range(13))
    e=lev(0)+v**2/(2*t)
    return 1 if 0<t and 0<sum(1 if e<=sum(B(a,w) for a in range(13))-se(w) else 0 for w in range(24)) and sum(0 if 0<R(a) and I(a)<16384 and J(a)<16384 and J(a)<=I(a)+2**L(a) and (I(a)==0 or ed(I(a))<=R(a)-r) and (16384<=J(a)+2**L(a) or R(a)+r<=ed(J(a)+2**L(a))) else 1 for a in range(13))==0 else 0
def tree(n: Nat,x: Real,y: Real,z: Real,s: Real) -> Nat:
    return 0 if n==0 else 1 if cell(x,y,z,1.7321*s)==1 else 1 if sum(0 if tree(n-1,x+(real(m//4)-0.5)*s,y+(real(m//2%2)-0.5)*s,z+(real(m%2)-0.5)*s,s/2)==1 else 1 for m in range(8))==0 else 0
assert tree(40,0.01234567,-0.3123457,0.00012347,32768)==1
ft=1+sum(Lo(a,24,16383) for a in range(13))
assert 0<ft
assert lev(0)+sum(max(-Lo(a,25,16383),-Lo(a,26,16383)) for a in range(13))**2/(2*ft)<=sum(Lo(a,23,16383) for a in range(13))-se(23)

assert all(sqrt(XX(a,0)**2+XX(a,1)**2+XX(a,2)**2)<=100 for a in range(13))
EC=sum(qq(a,k)*sf(1/sqrt(vv(k)+vv(l)),sqrt((XX(a,0)-XX(b,0))**2+(XX(a,1)-XX(b,1))**2+(XX(a,2)-XX(b,2))**2) if a!=b else 0)*qq(b,l) for a in range(13) for k in range(14) for b in range(13) for l in range(14))
EP=sum(3*ze(a)**5/(8*pi)*sum(bb(a,k)*(pi/(ze(a)+real(k)/2)**3) for k in range(6)) for a in range(13))
assert -65.497<=show(EN-EC/2+16*lev(0)-2*EP)
```

The certificate's arrays, by value or by size: ex: 54; ce: 54 × 3; co: 8 × 54; px: 13 × 3; al: 14; vv: 14; ww: 24; cf: 26 × 14; qq: 13 × 14; ze = [4.656836297953897, 3.6867195826089207, 2.792263193275125, 1.0, 1.0, 1.0, 1.0, 1.0, 1.0, 1.0, 1.0, 1.0, 1.0]; bb: 13 × 6; lev = [-0.74].

The calls to `show` printed:

```text
[-62.93688748256552741840628 +/- 1.51e-24]
```

## Proof

Comments that start with `-->` or `/->` are Lean's own output: what is new in the first goal and its hypotheses before the next tactic, apart from very long entries. In them, … is a subterm that hasn't changed since that goal or hypothesis was last shown.

```lean
-- Left out here: 1283 repetitive declarations (Config, unit, unitOf, …, nsq).
section
open QM Numerics Finset
lemma nrm (x:Space) : ‖x‖=√(x 0^2+x 1^2+x 2^2) := by rw [←nsq]; simp
end

-- Module Up
def Up.Facts : Prop :=
  (∀ «p» : ℕ, «p» < (54 : ℕ) → ((0 : ℝ) < (Numerics.«ex» «p»))) ∧
  (∀ «i» : ℕ, «i» < (8 : ℕ) → ((0 : ℝ) < (Numerics.«WW» «i» «i»))) ∧
  (((Numerics.«EN» + (∑ «p» ∈ Finset.range (54 : ℕ), (∑ «q» ∈ Finset.range (54 : ℕ), (((Numerics.«DD» «p» «q») + (Numerics.«DD» «p» «q»)) * (Numerics.«HH» «p» «q»))))) + ((∑ «p» ∈ Finset.range (54 : ℕ), (∑ «q» ∈ Finset.range (54 : ℕ), (∑ «i» ∈ Finset.range (54 : ℕ), (∑ «j» ∈ Finset.range (54 : ℕ), ((((((Numerics.«DD» «p» «q») + (Numerics.«DD» «p» «q»)) * ((Numerics.«DD» «i» «j») + (Numerics.«DD» «i» «j»))) - ((Numerics.«DD» «p» «j») * (Numerics.«DD» «q» «i»))) - ((Numerics.«DD» «p» «j») * (Numerics.«DD» «q» «i»))) * (Numerics.«GG» «p» «q» «i» «j»)))))) / (2 : ℝ))) < (-(49.0472 : ℝ))) ∧
  True
section
open QM Numerics Finset
noncomputable def bas (p:ℕ) := gto (ex p) !₂[ce p 0,ce p 1,ce p 2] (fun _=>0)
lemma upper (h:Up.Facts) : quantity < -49.0472 := by
  obtain ⟨h1,h2,h3⟩ := h
  --> h1 : ∀ p < 54, 0 < ex p;  h2 : ∀ i < 8, 0 < WW i i
  --> h3 : EN + ∑ p ∈ range 54, ∑ q ∈ range 54, (DD p q + DD p q) * HH p q + (∑ p ∈ range 54, ∑ q ∈ range 54, ∑ i ∈ range 54, ∑ j ∈ range 54, ((DD p q + DD p q) * (DD i j + DD i j) - DD p j * DD q i - DD p j * DD q i) * GG p q i j) / 2 < -49.0472 ∧ True
  have hb : ∀p<54,Trial (bas p) := fun p hp=>trial_gto (h1 p hp)
  have ps := fun p hp q hq=>add_pos (h1 p hp) (h1 q hq)
  --> ps : ∀ p < 54, ∀ q < 54, 0 < ex p + ex q
  have o := orbitals_of_gramSchmidt (n:=8) (U:=UU) hb SS co WW
    (fun p hp q hq=>by unfold bas; rw [gto_overlap (ps p hp q hq)]; /-> p : ℕ;  hp : p < 54;  q : ℕ;  hq : q < 54  ⊢ ∏ k, qm_overlap (ex p) (!₂[ce p 0, ce p 1, ce p 2].ofLp k) 0 (ex q) (!₂[ce q 0, ce q 1, ce q 2].ofLp k) 0 = SS p q -/ simp [SS,Fin.prod_univ_three,prod_range_succ])
    (fun j _ i _=>by rw [WW]; try simp only [Finset.sum_range (n:=i)])
    (fun i p=>by rw [UU]; try simp only [Finset.sum_range (n:=i)]) h2
  --> o : Orbitals 8 (combine 54 bas UU)
  obtain ⟨t,pa,n⟩ := occupy_spec (N:=16) o o rfl
  --> t : Trial (occupy 16 8 (combine 54 bas UU) (combine 54 bas UU))
  --> pa : Pauli 8 (occupy 16 8 (combine 54 bas UU) (combine 54 bas UU))
  --> n : ∫ (x : Config 16), occupy 16 8 (combine 54 bas UU) (combine 54 bas UU) x ^ 2 = 1
  have e := (elements_molecule 16 8 nuclei).density (P:=DD) (Q:=DD) hb o o rfl (fun _ _=>rfl) (fun _ _=>rfl)
  refine (regular_molecule 16 8 nuclei).groundEnergy_lt ((smoothable_pauli 8).admits t pa) ?_
  --> ⊢ (molecule 16 8 nuclei).energy (occupy 16 8 (combine 54 bas UU) (combine 54 bas UU)) < -49.0472 * ∫ (x : Config 16), occupy 16 8 (combine 54 bas UU) (combine 54 bas UU) x ^ 2
  rw [n,mul_one,←form_self,e]
  --> ⊢ nuclearRepulsion nuclei + ∑ p ∈ range 54, ∑ q ∈ range 54, (DD p q + DD p q) * form₁ (fun y => -(List.map (fun n => n.1 / ‖y - n.2‖) nuclei).sum) (bas p) (bas q) + (∑ p ∈ range 54, ∑ q ∈ range 54, ∑ r ∈ range 54, ∑ s ∈ range 54, ((DD p q + DD p q) * (DD r s + DD r s) - DD p s * DD q r - DD p s * DD q r) * ∫ (y : Space) (z : Space), (bas p * bas q) y * (bas r * bas s) z / ‖y - z‖) / 2 < -49.0472
  refine lt_of_eq_of_lt ?_ h3.1
  --> ⊢ … = EN + ∑ p ∈ range 54, ∑ q ∈ range 54, (DD p q + DD p q) * HH p q + (∑ p ∈ range 54, ∑ q ∈ range 54, ∑ i ∈ range 54, ∑ j ∈ range 54, ((DD p q + DD p q) * (DD i j + DD i j) - DD p j * DD q i - DD p j * DD q i) * GG p q i j) / 2
  refine congrArg₂ (·+·) (congrArg₂ (·+·) ?_ ?_) (congrArg (·/(2:ℝ)) ?_)
  --> ⊢ nuclearRepulsion nuclei = EN
  · rw [nuc,nuclearRepulsion_nucleiOf]; /-> ⊢ ∑ a ∈ range 7, ∑ b ∈ range a, ZZ a * ZZ b / √(∑ k ∈ range 3, (XX a k - XX b k) ^ 2) = EN -/ rfl
  --> ⊢ ∑ p ∈ range 54, ∑ q ∈ range 54, (DD p q + DD p q) * form₁ (fun y => -(List.map (fun n => n.1 / ‖y - n.2‖) nuclei).sum) (bas p) (bas q) = ∑ p ∈ range 54, ∑ q ∈ range 54, (DD p q + DD p q) * HH p q
  · refine sum_congr rfl fun p hp=>sum_congr rfl fun q hq=>congrArg _ ?_
    --> p : ℕ;  hp : p ∈ range 54;  q : ℕ;  hq : q ∈ range 54
    --> ⊢ form₁ (fun y => -(List.map (fun n => n.1 / ‖y - n.2‖) nuclei).sum) (bas p) (bas q) = HH p q
    rw [mem_range] at hp hq
    --> hp : p < 54;  hq : q < 54
    have tp := hb p hp
    --> tp : Trial (bas p)
    have tq := hb q hq
    --> tq : Trial (bas q)
    have A (a) : VV p q a = ∫x,1/‖x-PP a‖*(bas p x*bas q x) := by
      unfold bas; rw [gto_coulomb (ps p hp q hq)]
      --> ⊢ VV p q a = 2 * Real.pi / (ex p + ex q) * hermiteSum (ex p) !₂[ce p 0, ce p 1, ce p 2] (fun x => 0) (ex q) !₂[ce q 0, ce q 1, ce q 2] (fun x => 0) fun t => hermiteCoulomb 0 (ex p + ex q) t (productCentre (ex p) !₂[ce p 0, ce p 1, ce p 2] (ex q) !₂[ce q 0, ce q 1, ce q 2] - PP a)
      simp [VV,hermiteSum,hermiteCoulomb_zero,pk,pc,es,PP,productCentre,prod_range_succ,sum_range_succ,mul_assoc]
    have B (k:Fin 3) : TT p q k = ∫x,pd (unit k) (bas p) x*pd (unit k) (bas q) x := by
      unfold bas; rw [gto_slopes (ps p hp q hq)]
      --> ⊢ TT p q ↑k = ∏ j, if j = k then qm_slopes (ex p) (!₂[ce p 0, ce p 1, ce p 2].ofLp j) 0 (ex q) (!₂[ce q 0, ce q 1, ce q 2].ofLp j) 0 else qm_overlap (ex p) (!₂[ce p 0, ce p 1, ce p 2].ofLp j) 0 (ex q) (!₂[ce q 0, ce q 1, ce q 2].ofLp j) 0
      fin_cases k <;> simp [TT,Fin.prod_univ_three,prod_range_succ]
    rw [HH,Finset.sum_range (n:=3)]
    --> ⊢ … = (∑ i, TT p q ↑i) / 2 - ∑ a ∈ range 7, ZZ a * VV p q a
    simp only [A,B,←integral_const_mul]
    --> ⊢ … = (∑ x, ∫ (x_1 : Space), pd (unit x) (bas p) x_1 * pd (unit x) (bas q) x_1) / 2 - ∑ x ∈ range 7, ∫ (a : Space), ZZ x * (1 / ‖a - PP x‖ * (bas p a * bas q a))
    rw [←integral_finset_sum,←integral_finset_sum,←integral_div,←integral_sub]
    --> ⊢ … = ∫ (a : Space), (∑ i, pd (unit i) (bas p) a * pd (unit i) (bas q) a) / 2 - ∑ i ∈ range 7, ZZ i * (1 / ‖a - PP i‖ * (bas p a * bas q a))
    · unfold form₁; congr 1; ext x
      --> x : Space
      --> ⊢ ∑ k, pd (unit k) (bas p) x * pd (unit k) (bas q) x / 2 + … x * (bas p x * bas q x) = (∑ i, pd (unit i) (bas p) x * pd (unit i) (bas q) x) / 2 - ∑ i ∈ range 7, ZZ i * (1 / ‖x - PP i‖ * (bas p x * bas q x))
      simp only [nuc,sum_nucleiOf,sum_div,neg_mul,sum_mul,←sub_eq_add_neg,PP]
      --> ⊢ … - ∑ i ∈ range 7, ZZ i / ‖x - !₂[XX i 0, XX i 1, XX i 2]‖ * (bas p x * bas q x) = ∑ i, … / 2 - ∑ i ∈ range 7, ZZ i * (1 / ‖x - !₂[XX i 0, XX i 1, XX i 2]‖ * (bas p x * bas q x))
      congr 1; /-> ⊢ ∑ i ∈ range 7, ZZ i / ‖x - !₂[XX i 0, XX i 1, XX i 2]‖ * (bas p x * bas q x) = ∑ i ∈ range 7, ZZ i * (1 / ‖x - !₂[XX i 0, XX i 1, XX i 2]‖ * (bas p x * bas q x)) -/ exact sum_congr rfl fun _ _=>by ring
    --> ⊢ Integrable (fun a => (∑ i, pd (unit i) (bas p) a * pd (unit i) (bas q) a) / 2) volume
    all_goals intros; fun_prop
  --> ⊢ ∑ p ∈ range 54, … = ∑ p ∈ range 54, …
  · refine sum_congr rfl fun p hp=>sum_congr rfl fun q hq=>sum_congr rfl fun r hr=>sum_congr rfl fun s hs=>congrArg _ ?_
    --> p : ℕ;  hp : p ∈ range 54;  q : ℕ;  hq : q ∈ range 54;  r : ℕ;  hr : r ∈ range 54;  s : ℕ
    --> hs : s ∈ range 54
    --> ⊢ ∫ (y : Space) (z : Space), (bas p * bas q) y * (bas r * bas s) z / ‖y - z‖ = GG p q r s
    rw [mem_range] at hp hq hr hs
    --> hp : p < 54;  hq : q < 54;  hr : r < 54;  hs : s < 54
    simp only [Pi.mul_apply,bas]
    --> ⊢ ∫ (y : Space) (z : Space), gto (ex p) !₂[ce p 0, ce p 1, ce p 2] (fun x => 0) y * gto (ex q) !₂[ce q 0, ce q 1, ce q 2] (fun x => 0) y * (gto (ex r) !₂[ce r 0, ce r 1, ce r 2] (fun x => 0) z * gto (ex s) !₂[ce s 0, ce s 1, ce s 2] (fun x => 0) z) / ‖y - z‖ = GG p q r s
    rw [gto_repulsion (ps p hp q hq) (ps r hr s hs)]
    simp [GG,hermiteSum,hermiteCoulomb_zero,pk,pc,es,productCentre,prod_range_succ,sum_range_succ,mul_assoc]
end

-- Module An
def An.Facts : Prop :=
  (∀ «k» : ℕ, «k» < (14 : ℕ) → (((0 : ℝ) < (Numerics.«al» «k»)) ∧ ((0 : ℝ) < (Numerics.«vv» «k»)))) ∧
  (∀ «k» : ℕ, «k» < (24 : ℕ) → ((0 : ℝ) < (Numerics.«ww» «k»))) ∧
  (∀ «a» : ℕ, «a» < (13 : ℕ) → ((0 : ℝ) < (Numerics.«ze» «a»))) ∧
  True
section
open QM Numerics Finset
noncomputable def gf (a:ℕ) (r:ℝ) := ∑k∈range 14,cf a k*Real.exp (-al k*r^2)
noncomputable def df (a:ℕ) (r:ℝ) := ∑k∈range 14,cf a k*(-2*al k)*(r*Real.exp (-al k*r^2))
noncomputable def hf (a:ℕ) (r:ℝ) := gf (a+13) r-gf a r*df a r
noncomputable def bf (a:ℕ) (r:ℝ) := (ze a*gf a r^2+gf (a+13) r-ZZ a)/r+(-ze a^2/8)*gf a r^2+df (a+13) r/2+ -df a r*df a r/2
noncomputable def Vf (x:Space) : Space := ∑a∈range 13,(hf a ‖x-PP a‖/‖x-PP a‖)•(x-PP a)
noncomputable def th (x:Space) := 1+∑a∈range 13,-gf a ‖x-PP a‖^2
lemma gder (a r) : HasDerivAt (gf a) (df a r) r := by
  refine HasDerivAt.fun_sum fun k _=>?_
  --> k : ℕ;  x✝ : k ∈ range 14
  --> ⊢ HasDerivAt (fun y => cf a k * Real.exp (-al k * y ^ 2)) (cf a k * (-2 * al k) * (r * Real.exp (-al k * r ^ 2))) r
  exact ((((hasDerivAt_pow 2 r).const_mul (-al k)).exp).const_mul (cf a k)).congr_deriv (by norm_num; /-> ⊢ cf a k * (Real.exp (-(al k * r ^ 2)) * (al k * (2 * r))) = cf a k * (2 * al k) * (r * Real.exp (-(al k * r ^ 2))) -/ ring)
lemma gsm (a) : ContDiff ℝ (⊤:ℕ∞) fun x:Space=>gf a ‖x-PP a‖ := by
  have : ContDiff ℝ (⊤:ℕ∞) fun x:Space=>‖x-PP a‖^2 := (contDiff_id.sub contDiff_const).norm_sq ℝ
  exact ContDiff.sum fun k _=>contDiff_const.mul (contDiff_const.mul this).exp
lemma gslow (h:An.Facts) (a) (P:Space) : Slow (fun x=>gf a ‖x-P‖) ∧ Slow fun x=>df a ‖x-P‖ := by
  constructor <;> refine Slow.sum _ fun k hk=>?_
  --> k : ℕ;  hk : k ∈ range 14  ⊢ Slow fun x => cf a k * Real.exp (-al k * ‖x - P‖ ^ 2)
  all_goals have t : Trial fun x:Space=>Real.exp (-al k*‖x-P‖^2) := Trial.gaussian (Proper.id.sub_const P) (h.1 k (mem_range.1 hk)).1
  --> t : Trial fun x => Real.exp (-al k * ‖x - P‖ ^ 2)
  · exact Slow.mul (by fun_prop) t.rapid.slow
  --> t : Trial fun x => Real.exp (-al k * ‖x - P‖ ^ 2)
  --> ⊢ Slow fun x => cf a k * (-2 * al k) * (‖x - P‖ * Real.exp (-al k * ‖x - P‖ ^ 2))
  · exact Slow.mul (by fun_prop) (Slow.mul (by fun_prop) t.rapid.slow)
noncomputable def pr (a:ℕ) (x:Space) := Real.exp (-ze a*‖x-PP a‖)*gf a ‖x-PP a‖
noncomputable def piece (u:Space→ℝ) (a:ℕ) (x:Space) := gf a ‖x-PP a‖^2*(gradSq u x/2)-(∑k,(hf a ‖x-PP a‖/‖x-PP a‖*(x-PP a) k)*(u x*pd (unit k) u x))-(bf a ‖x-PP a‖+ZZ a/‖x-PP a‖)*u x^2
lemma piece_ok (h:An.Facts) {u} (hu:Test u) (a) (ha:a<13) : Integrable (piece u a) ∧ 0≤(∫x,piece u a x)+3*ze a^5/(8*Real.pi)*(∫x,pr a x*u x)^2 := by
  let f := fun x=>gf a ‖x-PP a‖*u x
  have tf : Test f := ⟨(gsm a).mul hu.smooth,hu.compact.mul_left⟩
  have H := hydrogen_gap (h.2.2.1 a ha) (PP a) tf
  --> H : (-ze a ^ 2 / 8 * ∫ (x : Space), f x ^ 2) - 3 * ze a ^ 5 / (8 * Real.pi) * (∫ (x : Space), Real.exp (-ze a * ‖x - PP a‖) * f x) ^ 2 ≤ form₁ (fun x => -ze a / ‖x - PP a‖) f f
  obtain ⟨s1,s2⟩ := gslow h (a+13) (PP a)
  --> s1 : Slow fun x => gf (a + 13) ‖x - PP a‖;  s2 : Slow fun x => df (a + 13) ‖x - PP a‖
  have w1 (g:Space→ℝ) (s:Slow g) : Weight (fun x=>g x/‖x-PP a‖) ∧ Weight g := ⟨by fun_prop,by fun_prop⟩
  have W := WeakDeriv.radial (PP a) Set.countable_empty (fun r _=>(gder (a+13) r).continuousAt.continuousWithinAt) (fun r _ _=>gder (a+13) r) (w1 _ s1).1 (w1 _ s2).2
  --> W : ∀ (k : Fin 3), WeakDeriv (unit k) (fun x => gf (a + 13) ‖x - PP a‖ / ‖x - PP a‖ * (x - PP a).ofLp k) fun x => gf (a + 13) ‖x - PP a‖ / ‖x - PP a‖ + (df (a + 13) ‖x - PP a‖ - gf (a + 13) ‖x - PP a‖ / ‖x - PP a‖) * ((x - PP a).ofLp k / ‖x - PP a‖) ^ 2
  have B {F G:Fin 3→Space→ℝ} (W:∀k,WeakDeriv (unit k) (F k) (G k)) : ∃b:Space→ℝ,Integrable b ∧ ∫x,b x=0 ∧ ∀x,b x=∑k,(F k x*pd (unit k) (fun x=>u x*u x) x+G k x*(u x*u x)) := by
    have t : Test fun x=>u x*u x := ⟨hu.smooth.mul hu.smooth,hu.compact.mul_left⟩
    have i := fun k=>((W k).weight.mul_rapid (t.pd (unit k)).rapid).integrable
    --> i : ∀ (k : Fin 3), Integrable (fun x => F k x * pd (unit k) (fun x => u x * u x) x) volume
    have j := fun k=>((W k).weight'.mul_rapid t.rapid).integrable
    --> j : ∀ (k : Fin 3), Integrable (fun x => G k x * (u x * u x)) volume
    refine ⟨_,integrable_finset_sum _ fun k _=>(i k).fun_add (j k),?_,fun _=>rfl⟩
    --> ⊢ ∫ (x : Space), ∑ i, (F i x * pd (unit i) (fun x => u x * u x) x + G i x * (u x * u x)) = 0
    rw [integral_finset_sum _ fun k _=>(i k).fun_add (j k)]
    --> ⊢ ∑ i, ∫ (a : Space), F i a * pd (unit i) (fun x => u x * u x) a + G i a * (u a * u a) = 0
    exact sum_eq_zero fun k _=>by rw [integral_add (i k) (j k),(W k).by_parts _ t]; /-> k : Fin 3;  x✝ : k ∈ univ  ⊢ (-∫ (x : Space), G k x * (u x * u x)) + ∫ (a : Space), G k a * (u a * u a) = 0 -/ ring
  obtain ⟨b,ib,b0,be⟩ := B W
  --> b : Space → ℝ;  ib : Integrable b volume;  b0 : ∫ (x : Space), b x = 0
  --> be : ∀ (x : Space), b x = ∑ k, (gf (a + 13) ‖x - PP a‖ / ‖x - PP a‖ * (x - PP a).ofLp k * pd (unit k) (fun x => u x * u x) x + (gf (a + 13) ‖x - PP a‖ / ‖x - PP a‖ + (df (a + 13) ‖x - PP a‖ - gf (a + 13) ‖x - PP a‖ / ‖x - PP a‖) * ((x - PP a).ofLp k / ‖x - PP a‖) ^ 2) * (u x * u x))
  let A := fun x=>∑k,pd (unit k) f x*pd (unit k) f x/2+ -ze a/‖x-PP a‖*(f x*f x)
  have ii : Integrable A ∧ Integrable fun x=>ze a^2/8*f x^2 := by
    unfold A; clear_value f; /-> ⊢ Integrable (fun x => ∑ k, pd (unit k) f x * pd (unit k) f x / 2 + -ze a / ‖x - PP a‖ * (f x * f x)) volume ∧ … -/ constructor <;> fun_prop
  have E : (fun x=>A x+ze a^2/8*f x^2-b x/2) =ᵐ[volume] piece u a := by
    filter_upwards [Measure.ae_ne volume (PP a)] with x hx
    --> x : Space;  hx : x ≠ PP a  ⊢ A x + ze a ^ 2 / 8 * f x ^ 2 - b x / 2 = piece u a x
    have r0 : ‖x-PP a‖≠0 := by simpa [sub_eq_zero]
    have du : DifferentiableAt ℝ u x := hu.differentiable x
    have d (k) : pd (unit k) (fun x=>gf a ‖x-PP a‖) x=df a ‖x-PP a‖*((x-PP a) k/‖x-PP a‖) := by
      rw [pd_comp (f:=fun x=>‖x-PP a‖) (gder a _) ((differentiableAt_id.sub_const _).norm ℝ (sub_ne_zero.2 hx)),pd_norm k hx] <;> simp
    simp only [A,f,be,piece,pd_mul du du,pd_mul ((gsm a).differentiable (by simp) x) du,d,gradSq,Fin.sum_univ_three,bf,hf]
    have n : ((x-PP a) 0^2+(x-PP a) 1^2+(x-PP a) 2^2)/‖x-PP a‖^2=1 := by rw [←nsq]; /-> ⊢ ‖x - PP a‖ ^ 2 / ‖x - PP a‖ ^ 2 = 1 -/ field_simp
    linear_combination (u x^2/2*(df a ‖x-PP a‖^2-df (a+13) ‖x-PP a‖+gf (a+13) ‖x-PP a‖/‖x-PP a‖))*n
  have j := ii.1.fun_add ii.2
  --> j : Integrable (fun i => A i + ze a ^ 2 / 8 * f i ^ 2) volume
  refine ⟨(j.sub (ib.div_const 2)).congr E,?_⟩
  --> ⊢ 0 ≤ (∫ (x : Space), piece u a x) + 3 * ze a ^ 5 / (8 * Real.pi) * (∫ (x : Space), pr a x * u x) ^ 2
  rw [←integral_congr_ae E,integral_sub j (ib.div_const 2),integral_add ii.1 ii.2,integral_div,b0,integral_const_mul]
  --> ⊢ 0 ≤ ((∫ (a : Space), A a) + ze a ^ 2 / 8 * ∫ (a : Space), f a ^ 2) - 0 / 2 + …
  have : ∫x,pr a x*u x=∫x,Real.exp (-ze a*‖x-PP a‖)*f x := by simp only [pr,f,mul_assoc]
  change _ ≤ ∫x,A x at H
  --> H : … ≤ ∫ (x : Space), A x
  rw [this]; /-> ⊢ 0 ≤ … + 3 * ze a ^ 5 / (8 * Real.pi) * (∫ (x : Space), Real.exp (-ze a * ‖x - PP a‖) * f x) ^ 2 -/ linarith
lemma onebody (h:An.Facts) {v:Space→ℝ} (hv:Weight v) (e:ℝ)
    (H:∀x,(∀a,x≠PP a)→0<th x ∧ e+‖Vf x‖^2/(2*th x)≤v x+∑a∈range 13,(bf a ‖x-PP a‖+ZZ a/‖x-PP a‖)) (u) (hu:Test u) :
    e*∫x,u x^2≤form₁ v u u+∑a∈range 13,3*ze a^5/(8*Real.pi)*(∫x,pr a x*u x)^2 := by
  have p := fun a ha=>piece_ok h hu a (mem_range.1 ha)
  --> p : ∀ a ∈ range 13, Integrable (piece u a) volume ∧ 0 ≤ (∫ (x : Space), piece u a x) + 3 * ze a ^ 5 / (8 * Real.pi) * (∫ (x : Space), pr a x * u x) ^ 2
  have s := sum_nonneg fun a ha=>(p a ha).2
  --> s : 0 ≤ ∑ i ∈ range 13, ((∫ (x : Space), piece u i x) + 3 * ze i ^ 5 / (8 * Real.pi) * (∫ (x : Space), pr i x * u x) ^ 2)
  rw [sum_add_distrib,←integral_finset_sum _ fun a ha=>(p a ha).1] at s
  --> s : 0 ≤ (∫ (a : Space), ∑ i ∈ range 13, piece u i a) + ∑ x ∈ range 13, 3 * ze x ^ 5 / (8 * Real.pi) * (∫ (x_1 : Space), pr x x_1 * u x_1) ^ 2
  have i := integrable_finset_sum _ fun a ha=>(p a ha).1
  --> i : Integrable (fun a => ∑ i ∈ range 13, piece u i a) volume
  have j : Integrable fun x=>e*u x^2 := by fun_prop
  have : ∫x,(∑a∈range 13,piece u a x)+e*u x^2≤form₁ v u u := by
    refine integral_mono_ae (i.add j) (by fun_prop) ?_
    --> ⊢ (fun x => …) ≤ᵐ[volume] fun x => ∑ k, pd (unit k) u x * pd (unit k) u x / 2 + v x * (u x * u x)
    filter_upwards [ae_all_iff.2 fun a=>Measure.ae_ne volume (PP a)] with x hx
    --> x : Space;  hx : ∀ (i : ℕ), x ≠ PP i
    --> ⊢ ∑ a ∈ range 13, piece u a x + e * u x ^ 2 ≤ ∑ k, pd (unit k) u x * pd (unit k) u x / 2 + v x * (u x * u x)
    obtain ⟨t,b⟩ := H x hx
    --> t : 0 < th x
    --> b : e + ‖Vf x‖ ^ 2 / (2 * th x) ≤ v x + ∑ a ∈ range 13, (bf a ‖x - PP a‖ + ZZ a / ‖x - PP a‖)
    have V (k) : ∑a∈range 13,hf a ‖x-PP a‖/‖x-PP a‖*(x-PP a) k=Vf x k := by simp [Vf]
    have T : ∑a∈range 13,gf a ‖x-PP a‖^2=1-th x := by simp [th]
    have Q (p q:ℝ) : 0≤th x*p^2/2+q*u x*p+q^2/(2*th x)*u x^2 :=
      le_of_le_of_eq (by positivity : 0≤(th x*p+q*u x)^2/(2*th x)) (by field_simp; /-> p q : ℝ  ⊢ (th x * p + q * u x) ^ 2 = th x * p * (th x * p + q * u x * 2) + q ^ 2 * u x ^ 2 -/ ring)
    have b := mul_le_mul_of_nonneg_right b (sq_nonneg (u x))
    --> b : (e + ‖Vf x‖ ^ 2 / (2 * th x)) * u x ^ 2 ≤ (v x + …) * u x ^ 2
    simp only [piece,gradSq,Fin.sum_univ_three,sum_sub_distrib,sum_add_distrib,←sum_mul,V,T,nsq] at b ⊢
    --> b : (e + ((Vf x).ofLp 0 ^ 2 + (Vf x).ofLp 1 ^ 2 + (Vf x).ofLp 2 ^ 2) / (2 * th x)) * u x ^ 2 ≤ (v x + (∑ x_1 ∈ range 13, bf x_1 ‖x - PP x_1‖ + ∑ x_1 ∈ range 13, ZZ x_1 / ‖x - PP x_1‖)) * u x ^ 2
    --> ⊢ (long)
    linear_combination b+Q (pd (unit 0) u x) (Vf x 0)+Q (pd (unit 1) u x) (Vf x 1)+Q (pd (unit 2) u x) (Vf x 2)
  rw [integral_add i j,integral_const_mul] at this
  --> this : (∫ (a : Space), ∑ i ∈ range 13, piece u i a) + e * ∫ (a : Space), u a ^ 2 ≤ form₁ v u u
  linarith
end

-- Module Bi
def Bi.Facts : Prop :=
  (∀ «a» : ℕ, «a» < (13 : ℕ) → ((0 : ℝ) ≤ ((Numerics.«cl» «a» (0 : ℕ)) - (0.000000001 : ℝ)))) ∧
  (∀ «a» : ℕ, «a» < (13 : ℕ) → (∀ «i» : ℕ, «i» < (16384 : ℕ) → ((0 : ℝ) ≤ ((Numerics.«xl» (-(1 : ℝ)) «a» «i») + (∑ «k» ∈ Finset.range (6 : ℕ), (Numerics.«ml» (Numerics.«bb» «a» «k») (if («k» = (0 : ℕ)) then (1 : ℝ) else (Numerics.«dn» «i» (Real.exp ((-((Nat.cast «k» : ℝ))) * (Numerics.«ed» («i» + (1 : ℕ))))))) (Real.exp ((-((Nat.cast «k» : ℝ))) * (Numerics.«ed» «i»))))))))) ∧
  True
section
open QM Numerics Finset
def Rg (i j:ℕ) (r:ℝ) := 0<r ∧ i<16384 ∧ ed i≤ r ∧ (j<16384→ r≤ ed j)
lemma ed0 : ed 0=0 := by simp [ed]
lemma edm {i j} (h:i≤ j) (k:j<16384) : ed i≤ ed j := by
  have : (0:ℝ)<16384-j := sub_pos.2 (by exact_mod_cast k)
  unfold ed; rw [if_neg (by omega),if_neg (by omega)]; /-> ⊢ 1.5 * ↑i / (16384 - ↑i) ≤ 1.5 * ↑j / (16384 - ↑j) -/ gcongr
lemma edn {i} (k:i<16384) : 0≤ ed i := ed0 ▸ edm (Nat.zero_le i) k
lemma edp {i} (h:i≠0) (k:i<16384) : 0<ed i := lt_of_lt_of_le (by norm_num [ed]) (edm (show 1≤ i by omega) k)
lemma mll {s u v x:ℝ} (h:u≤ x ∧ x≤ v) : ml s u v≤ s*x := by
  rcases le_total 0 s with k|k
  · exact (min_le_left _ _).trans (by nlinarith)
  · exact (min_le_right _ _).trans (by nlinarith)
lemma mml {a b u v x y:ℝ} (h:a≤ x ∧ x≤ b) (k:u≤ y ∧ y≤ v) : mm a b u v≤ x*y :=
  (min_le_min (mll k) (mll k)).trans (by simpa [ml,mul_comm] using mll (s:=y) h)
lemma sfe (u r) : sf u r=softCoulomb u r := (softCoulomb_eq_boys u r).symm
noncomputable def cloud (a c:ℕ) (r:ℝ) := ∑k∈range 14,qq a k*softCoulomb (1/√(ww c+vv k)) r
noncomputable def ch (a c:ℕ) (r:ℝ) := if c=24 then -gf a r^2 else if c=25 then hf a r else if c=26 then -hf a r else bf a r+cloud a c r
section
variable {i:ℕ} {r:ℝ} (R:Rg i (i+1) r)
include R
lemma anti (f:ℝ→ ℝ) (p:0≤ f r) (m:∀x y,0≤ x→ x≤ y→ f y≤ f x) : dn i (f (ed (i+1)))≤ f r ∧ f r≤ f (ed i) := by
  refine ⟨?_,m _ _ (edn R.2.1) R.2.2.1⟩
  --> ⊢ dn i (f (ed (i + 1))) ≤ f r
  unfold dn; split_ifs
  --> h✝ : i < 16383  ⊢ f (ed (i + 1)) ≤ f r
  exacts [m _ _ R.1.le (R.2.2.2 (by omega)),p]
lemma dvl {x y} (h:x≤ y) (z:i=0→ 0≤ x) : dv i x≤ y/r := by
  obtain ⟨p,a,b,c⟩ := R
  --> p : 0 < r;  a : i < 16384;  b : ed i ≤ r;  c : i + 1 < 16384 → r ≤ ed (i + 1)
  refine le_trans ?_ (div_le_div_of_nonneg_right h p.le)
  --> ⊢ dv i x ≤ x / r
  unfold dv dn; split_ifs with s t
  --> s : 0 ≤ x;  t : i < 16383  ⊢ x / ed (min (i + 1) 16383) ≤ x / r
  · rw [min_eq_left (by omega)]; /-> ⊢ x / ed (i + 1) ≤ x / r -/ exact div_le_div_of_nonneg_left s p (c (by omega))
  --> s : 0 ≤ x;  t : ¬i < 16383  ⊢ 0 ≤ x / r
  · positivity
  --> s : ¬0 ≤ x  ⊢ x / ed i ≤ x / r
  · rw [div_le_div_iff₀ (edp (mt z s) a) p]; /-> ⊢ x * r ≤ x * ed i -/ nlinarith
variable (h:An.Facts)
include h
lemma gal {k} (hk:k∈range 14) : dn i (ga (i+1) k)≤ Real.exp (-al k*r^2) ∧ Real.exp (-al k*r^2)≤ ga i k := by
  have := (h.1 k (mem_range.1 hk)).1
  --> this : 0 < al k
  exact anti R (fun r=>Real.exp (-al k*r^2)) (by positivity) fun x y _ _=>by simp only [neg_mul]; /-> x y : ℝ;  x✝¹ : 0 ≤ x;  x✝ : x ≤ y  ⊢ Real.exp (-(al k * y ^ 2)) ≤ Real.exp (-(al k * x ^ 2)) -/ gcongr
lemma gll (s a) : gl s a i≤ s*gf a r := by
  rw [gf,mul_sum]; refine sum_le_sum fun k hk=>?_
  --> k : ℕ;  hk : k ∈ range 14
  --> ⊢ ml (s * cf a k) (dn i (ga (i + 1) k)) (ga i k) ≤ s * (cf a k * Real.exp (-al k * r ^ 2))
  rw [←mul_assoc]; /-> ⊢ ml (s * cf a k) (dn i (ga (i + 1) k)) (ga i k) ≤ s * cf a k * Real.exp (-al k * r ^ 2) -/ exact mll (gal R h hk)
lemma dll (s a) : dl s a i≤ s*df a r := by
  rw [df,mul_sum]; refine sum_le_sum fun k hk=>?_
  --> k : ℕ;  hk : k ∈ range 14
  --> ⊢ ml (s * (cf a k * (-2 * al k))) (ed i * dn i (ga (i + 1) k)) (if i < 16383 then ed (i + 1) * ga i k else 1 / (al k * ed i)) ≤ s * (cf a k * (-2 * al k) * (r * Real.exp (-al k * r ^ 2)))
  obtain ⟨g1,g2⟩ := gal R h hk
  --> g1 : dn i (ga (i + 1) k) ≤ Real.exp (-al k * r ^ 2);  g2 : Real.exp (-al k * r ^ 2) ≤ ga i k
  obtain ⟨p,l,b,c⟩ := R
  --> p : 0 < r;  l : i < 16384;  b : ed i ≤ r;  c : i + 1 < 16384 → r ≤ ed (i + 1)
  refine (mll ⟨?_,?_⟩).trans_eq (mul_assoc _ _ _)
  --> ⊢ ed i * dn i (ga (i + 1) k) ≤ r * Real.exp (-al k * r ^ 2)
  · exact mul_le_mul b g1 (by unfold dn ga; positivity) p.le
  --> ⊢ r * Real.exp (-al k * r ^ 2) ≤ if i < 16383 then ed (i + 1) * ga i k else 1 / (al k * ed i)
  split_ifs
  --> h✝ : i < 16383  ⊢ r * Real.exp (-al k * r ^ 2) ≤ ed (i + 1) * ga i k
  · have c := c (by omega)
    --> c : r ≤ ed (i + 1)
    exact mul_le_mul c g2 (by positivity) (by linarith)
  --> h✝ : ¬i < 16383  ⊢ r * Real.exp (-al k * r ^ 2) ≤ 1 / (al k * ed i)
  have := (h.1 k (mem_range.1 hk)).1
  --> this : 0 < al k
  have := edp (by omega) l
  --> this : 0 < ed i
  rw [neg_mul,Real.exp_neg,←div_eq_mul_inv,div_le_div_iff₀ (by positivity) (by positivity)]
  --> ⊢ r * (al k * ed i) ≤ 1 * Real.exp (al k * r ^ 2)
  have : r*(al k*ed i)≤ r*(al k*r) := by gcongr
  linarith [Real.add_one_le_exp (al k*r^2)]
lemma gb (s a) : gl s a i≤ s*gf a r ∧ s*gf a r≤  -gl (-s) a i := ⟨gll R h s a,by linarith [gll R h (-s) a]⟩
lemma db (s a) : dl s a i≤ s*df a r ∧ s*df a r≤  -dl (-s) a i := ⟨dll R h s a,by linarith [dll R h (-s) a]⟩
lemma xll (s a) : xl s a i≤ s*gf a r^2 := (mml (gb R h s a) (gb R h 1 a)).trans_eq (by ring)
lemma hll (s a) : hl s a i≤ s*hf a r := (add_le_add (gll R h s (a+13)) (mml (gb R h (-s) a) (db R h 1 a))).trans_eq (by unfold hf; /-> ⊢ s * gf (a + 13) r + -s * gf a r * (1 * df a r) = s * (gf (a + 13) r - gf a r * df a r) -/ ring)
lemma Lol (B:Bi.Facts) (a c) (ha:a<13) : Lo a c i≤ ch a c r := by
  unfold Lo ch; split_ifs
  --> h✝ : c = 24  ⊢ xl (-1) a i ≤ -gf a r ^ 2
  · simpa using xll R h (-1) a
  --> h✝¹ : ¬c = 24;  h✝ : c = 25  ⊢ hl 1 a i ≤ hf a r
  · simpa using hll R h 1 a
  --> h✝² : ¬c = 24;  h✝¹ : ¬c = 25;  h✝ : c = 26  ⊢ hl (-1) a i ≤ -hf a r
  · simpa using hll R h (-1) a
  --> h✝² : ¬c = 24;  h✝¹ : ¬c = 25;  h✝ : ¬c = 26
  --> ⊢ bl a i + ∑ k ∈ range 14, ml (qq a k) (dn i (st (i + 1) c k)) (st i c k) ≤ bf a r + cloud a c r
  refine add_le_add (add_le_add (add_le_add (add_le_add (dvl R ?_ ?_) (xll R h _ a)) ?_) ?_) (sum_le_sum fun k _=>mll ?_)
  --> ⊢ cl a i - 1e-9 ≤ ze a * gf a r ^ 2 + gf (a + 13) r - ZZ a
  · unfold cl; /-> ⊢ xl (ze a) a i + gl 1 (a + 13) i - ZZ a - 1e-9 ≤ ze a * gf a r ^ 2 + gf (a + 13) r - ZZ a -/ linarith [xll R h (ze a) a,gll R h 1 (a+13)]
  --> ⊢ i = 0 → 0 ≤ cl a i - 1e-9
  · rintro rfl; /-> R : Rg 0 (0 + 1) r  ⊢ 0 ≤ cl a 0 - 1e-9 -/ exact B.1 a ha
  --> ⊢ dl 1 (a + 13) i / 2 ≤ df (a + 13) r / 2
  · linarith [dll R h 1 (a+13)]
  --> ⊢ mm (dl (-1) a i) (-dl 1 a i) (dl 1 a i) (-dl (-1) a i) / 2 ≤ -df a r * df a r / 2
  · have := mml (db R h (-1) a) (db R h 1 a)
    --> this : mm (dl (-1) a i) (-dl (- -1) a i) (dl 1 a i) (-dl (-1) a i) ≤ -1 * df a r * (1 * df a r)
    rw [neg_neg] at this; /-> this : mm (dl (-1) a i) (-dl 1 a i) (dl 1 a i) (-dl (-1) a i) ≤ -1 * df a r * (1 * df a r) -/ linarith
  --> k : ℕ;  x✝ : k ∈ range 14
  --> ⊢ dn i (st (i + 1) c k) ≤ softCoulomb (1 / √(ww c + vv k)) r ∧ softCoulomb (1 / √(ww c + vv k)) r ≤ st i c k
  simp only [st,sfe]
  --> ⊢ dn i (softCoulomb (1 / √(ww c + vv k)) (ed (i + 1))) ≤ softCoulomb (1 / √(ww c + vv k)) r ∧ softCoulomb (1 / √(ww c + vv k)) r ≤ softCoulomb (1 / √(ww c + vv k)) (ed i)
  refine anti R _ (softCoulomb_nonneg (by positivity) _) fun x y _ _=>?_
  --> x y : ℝ;  x✝¹ : 0 ≤ x;  x✝ : x ≤ y
  --> ⊢ softCoulomb (1 / √(ww c + vv k)) y ≤ softCoulomb (1 / √(ww c + vv k)) x
  refine mul_le_mul_of_nonneg_left (intervalIntegral.integral_mono (by positivity) (Continuous.intervalIntegrable (by fun_prop) _ _) (Continuous.intervalIntegrable (by fun_prop) _ _) fun t=>?_) (by positivity)
  --> t : ℝ  ⊢ Real.exp (-t ^ 2 * y ^ 2) ≤ Real.exp (-t ^ 2 * x ^ 2)
  simp only [neg_mul]; /-> ⊢ Real.exp (-(t ^ 2 * y ^ 2)) ≤ Real.exp (-(t ^ 2 * x ^ 2)) -/ gcongr
end
lemma Rg.cut {i j r} (R:Rg i j r) (m) : Rg i m r ∨ Rg m j r := by
  unfold Rg at *; /-> R : 0 < r ∧ i < 16384 ∧ ed i ≤ r ∧ (j < 16384 → r ≤ ed j)  ⊢ 0 < r ∧ i < 16384 ∧ ed i ≤ r ∧ (m < 16384 → r ≤ ed m) ∨ 0 < r ∧ m < 16384 ∧ ed m ≤ r ∧ (j < 16384 → r ≤ ed j) -/ grind
lemma Tbl (h:An.Facts) (B:Bi.Facts) (a c) (ha:a<13) {r} (l i) (R:Rg i (i+2^l) r) : Tb l a i c≤ ch a c r := by
  induction l generalizing i with
  --> R : Rg i (i + 2 ^ 0) r  ⊢ Tb 0 a i c ≤ ch a c r
  | zero => rw [Tb]; /-> ⊢ (if 0 = 0 then Lo a c i else min (Tb (0 - 1) a i c) (Tb (0 - 1) a (min (i + 2 ^ (0 - 1)) 16383) c)) ≤ ch a c r -/ simpa using Lol R h B a c ha
  | succ l ih =>
    --> ih : ∀ (i : ℕ), Rg i (i + 2 ^ l) r → Tb l a i c ≤ ch a c r;  R : Rg i (i + 2 ^ (l + 1)) r
    --> ⊢ Tb (l + 1) a i c ≤ ch a c r
    rw [Tb]; simp only [Nat.succ_ne_zero,if_false,dite_false,Nat.add_sub_cancel]
    --> ⊢ min (Tb l a i c) (Tb l a (min (i + 2 ^ l) 16383) c) ≤ ch a c r
    rcases R.cut (i+2^l) with k|k
    --> k : Rg i (i + 2 ^ l) r
    · exact (min_le_left _ _).trans (ih _ k)
    --> k : Rg (i + 2 ^ l) (i + 2 ^ (l + 1)) r
    · rw [min_eq_left (Nat.le_of_lt_succ k.2.1)]
      --> ⊢ min (Tb l a i c) (Tb l a (i + 2 ^ l) c) ≤ ch a c r
      exact (min_le_right _ _).trans (ih _ (by rwa [pow_succ,mul_two,←add_assoc] at k))
lemma env (h:An.Facts) (B:Bi.Facts) (a) (ha:a<13) {r} (p:0<r) : gf a r^2≤ ∑k∈range 6,bb a k*Real.exp (-(k:ℝ)*r) := by
  have : ∀j:ℕ, Rg 0 (j+1) r→ ∃i,Rg i (i+1) r := by
    intro j
    --> j : ℕ
    induction j with
    --> ⊢ Rg 0 (0 + 1) r → ∃ i, Rg i (i + 1) r
    | zero => exact fun h=>⟨0,h⟩
    --> ih : Rg 0 (j + 1) r → ∃ i, Rg i (i + 1) r  ⊢ Rg 0 (j + 1 + 1) r → ∃ i, Rg i (i + 1) r
    | succ j ih => exact fun h=>(h.cut (j+1)).elim ih fun h=>⟨_,h⟩
  obtain ⟨i,R⟩ := this 16383 ⟨p,by omega,ed0.le.trans p.le,by simp⟩
  --> i : ℕ;  R : Rg i (i + 1) r
  have b := B.2.1 a ha i R.2.1
  --> b : 0 ≤ xl (-1) a i + ∑ k ∈ range 6, ml (bb a k) (if k = 0 then 1 else dn i (Real.exp (-↑k * ed (i + 1)))) (Real.exp (-↑k * ed i))
  have A := fun k:ℕ=>(anti R (fun r=>Real.exp (-(k:ℝ)*r)) (by positivity) fun x y _ _=>by simp only [neg_mul]; /-> k : ℕ;  x y : ℝ;  x✝¹ : 0 ≤ x;  x✝ : x ≤ y  ⊢ Real.exp (-(↑k * y)) ≤ Real.exp (-(↑k * x)) -/ gcongr)
  --> A : ∀ (k : ℕ), dn i (Real.exp (-↑k * ed (i + 1))) ≤ Real.exp (-↑k * r) ∧ Real.exp (-↑k * r) ≤ Real.exp (-↑k * ed i)
  have := sum_le_sum (s:=range 6) fun k _=>mll (s:=bb a k) (u:=if k=0 then 1 else dn i (Real.exp (-(k:ℝ)*ed (i+1)))) ⟨by
    --> k : ℕ;  x✝ : k ∈ range 6
    --> ⊢ (if k = 0 then 1 else dn i (Real.exp (-↑k * ed (i + 1)))) ≤ Real.exp (-↑k * r)
    split_ifs with z
    --> z : k = 0  ⊢ 1 ≤ Real.exp (-↑k * r)
    · simp [z]
    --> z : ¬k = 0  ⊢ dn i (Real.exp (-↑k * ed (i + 1))) ≤ Real.exp (-↑k * r)
    · exact (A k).1,(A k).2⟩
  --> this : ∑ i_1 ∈ range 6, ml (bb a i_1) (if i_1 = 0 then 1 else dn i (Real.exp (-↑i_1 * ed (i + 1)))) (Real.exp (-↑i_1 * ed i)) ≤ ∑ i ∈ range 6, bb a i * Real.exp (-↑i * r)
  linarith [xll R h (-1) a]
end

-- Module Ce
def Ce.Facts : Prop :=
  ((Numerics.«tree» (40 : ℕ) (0.01234567 : ℝ) (-(0.3123457 : ℝ)) (0.00012347 : ℝ) (32768 : ℝ)) = (1 : ℕ)) ∧
  ((0 : ℝ) < Numerics.«ft») ∧
  (((Numerics.«lev» (0 : ℕ)) + (((∑ «a» ∈ Finset.range (13 : ℕ), (max (-(Numerics.«Lo» «a» (25 : ℕ) (16383 : ℕ))) (-(Numerics.«Lo» «a» (26 : ℕ) (16383 : ℕ))))) ^ (2 : ℕ)) / ((2 : ℝ) * Numerics.«ft»))) ≤ ((∑ «a» ∈ Finset.range (13 : ℕ), (Numerics.«Lo» «a» (23 : ℕ) (16383 : ℕ))) - (Numerics.«se» (23 : ℕ)))) ∧
  True
section
open QM Numerics Finset
def Good (x:Space) := 0<th x ∧ ∃w<24,lev 0+‖Vf x‖^2/(2*th x)≤ ∑a∈range 13,(bf a ‖x-PP a‖+cloud a w ‖x-PP a‖)-se w
lemma good {x:Space} (B:ℕ→ℕ→ℝ) (H:∀c,∀a∈range 13,B a c≤ ch a c ‖x-PP a‖) {v w} (hw:w<24) (t:0<1+∑a∈range 13,B a 24)
    (e:lev 0+v^2/(2*(1+∑a∈range 13,B a 24))≤ ∑a∈range 13,B a w-se w) (hv:‖Vf x‖≤ v) : Good x := by
  have T : 1+∑a∈range 13,B a 24≤ th x := add_le_add le_rfl (sum_le_sum (H 24))
  refine ⟨t.trans_le T,w,hw,le_trans (by gcongr) (e.trans (sub_le_sub_right (sum_le_sum fun a ha=>?_) _))⟩
  --> a : ℕ;  ha : a ∈ range 13  ⊢ B a w ≤ bf a ‖x - PP a‖ + cloud a w ‖x - PP a‖
  have := H w a ha
  --> this : B a w ≤ ch a w ‖x - PP a‖
  rwa [ch,if_neg (by omega),if_neg (by omega),if_neg (by omega)] at this
lemma dirn (p q:Space) (hp:0<‖p‖) (hq:0<‖q‖) {r h m e:ℝ} (d:‖p-q‖≤ r) (k:|h-m|≤ e) :
    ‖(h/‖p‖)•p-(m/‖q‖)•q‖≤ e+|m| *(if 1.2*r<‖q‖ then r/√(‖q‖*(‖q‖-r)) else 2) := by
  have a : ‖‖p‖⁻¹•p‖=1 := by simp [norm_smul,hp.ne']
  have b : ‖‖q‖⁻¹•q‖=1 := by simp [norm_smul,hq.ne']
  rw [show (h/‖p‖)•p-(m/‖q‖)•q=(h-m)•(‖p‖⁻¹•p)+m•(‖p‖⁻¹•p-‖q‖⁻¹•q) by module]
  --> ⊢ ‖(h - m) • ‖p‖⁻¹ • p + m • (‖p‖⁻¹ • p - ‖q‖⁻¹ • q)‖ ≤ …
  refine norm_add_le_of_le (by rw [norm_smul,a]; simpa) ?_
  --> ⊢ ‖m • (‖p‖⁻¹ • p - ‖q‖⁻¹ • q)‖ ≤ |m| * if 1.2 * r < ‖q‖ then r / √(‖q‖ * (‖q‖ - r)) else 2
  rw [norm_smul]; refine mul_le_mul_of_nonneg_left ?_ (abs_nonneg m)
  --> ⊢ ‖‖p‖⁻¹ • p - ‖q‖⁻¹ • q‖ ≤ if 1.2 * r < ‖q‖ then r / √(‖q‖ * (‖q‖ - r)) else 2
  split_ifs with s
  --> s : 1.2 * r < ‖q‖  ⊢ ‖‖p‖⁻¹ • p - ‖q‖⁻¹ • q‖ ≤ r / √(‖q‖ * (‖q‖ - r))
  · have r0 := (norm_nonneg _).trans d
    --> r0 : 0 ≤ r
    have : 0<‖q‖-r := by linarith
    have l : ‖q‖-r≤ ‖p‖ := by linarith [(abs_le.1 ((abs_norm_sub_norm_le p q).trans d)).1]
    rw [le_div_iff₀ (by positivity)]
    --> ⊢ ‖‖p‖⁻¹ • p - ‖q‖⁻¹ • q‖ * √(‖q‖ * (‖q‖ - r)) ≤ r
    apply le_of_sq_le_sq _ r0
    --> ⊢ (‖‖p‖⁻¹ • p - ‖q‖⁻¹ • q‖ * √(‖q‖ * (‖q‖ - r))) ^ 2 ≤ r ^ 2
    rw [mul_pow,Real.sq_sqrt (by positivity)]
    --> ⊢ ‖‖p‖⁻¹ • p - ‖q‖⁻¹ • q‖ ^ 2 * (‖q‖ * (‖q‖ - r)) ≤ r ^ 2
    calc _ ≤  ‖‖p‖⁻¹•p-‖q‖⁻¹•q‖^2*(‖q‖*‖p‖) := by gcongr
      _ = ‖p-q‖^2-(‖p‖-‖q‖)^2 := by
        rw [norm_sub_sq_real,norm_sub_sq_real,a,b,real_inner_smul_left,real_inner_smul_right]; field_simp; /-> ⊢ ‖p‖ * ‖q‖ - 2 * inner ℝ p q + ‖p‖ * ‖q‖ = ‖p‖ ^ 2 - 2 * inner ℝ p q + ‖q‖ ^ 2 - (‖p‖ - ‖q‖) ^ 2 -/ ring
      _ ≤  _ := by nlinarith [norm_nonneg (p-q),sq_nonneg (‖p‖-‖q‖)]
  --> s : ¬1.2 * r < ‖q‖  ⊢ ‖‖p‖⁻¹ • p - ‖q‖⁻¹ • q‖ ≤ 2
  · exact (norm_sub_le _ _).trans (by linarith)
lemma it1 {p:Prop} [Decidable p] (h:(if p then 1 else 0:ℕ)=1) : p := by simpa using h
lemma it2 {p:ℕ→Prop} [DecidablePred p] {n} (h:∑a∈range n,(if p a then 0 else 1:ℕ)=0) : ∀a∈range n,p a := fun a ha=>by simpa using sum_eq_zero_iff.1 h a ha
lemma it3 {p:ℕ→Prop} [DecidablePred p] {n} (h:0<∑a∈range n,(if p a then 1 else 0:ℕ)) : ∃a<n,p a := by simpa [Finset.Nonempty] using h
section
variable (h:An.Facts) (hB:Bi.Facts) {p:Space} (hp:∀a,0<‖p-PP a‖)
include h hB hp
lemma cellok {x y z r} (c:cell x y z r=1) (d:‖p-!₂[x,y,z]‖≤ r) : Good p := by
  unfold cell at c
  extract_lets R I K L J B H t v e at c
  --> R : ℕ → ℝ;  I K L J : ℕ → ℕ;  B : ℕ → ℕ → ℝ;  H : ℕ → ℝ;  t v e : ℝ
  --> c : (if 0 < t ∧ (0 < ∑ w ∈ range 24, if e ≤ ∑ a ∈ range 13, B a w - se w then 1 else 0) ∧ (∑ a ∈ range 13, if 0 < R a ∧ I a < 16384 ∧ J a < 16384 ∧ J a ≤ I a + 2 ^ L a ∧ (I a = 0 ∨ ed (I a) ≤ R a - r) ∧ (16384 ≤ J a + 2 ^ L a ∨ R a + r ≤ ed (J a + 2 ^ L a)) then 0 else 1) = 0 then 1 else 0) = 1
  obtain ⟨c1,c2,c3⟩ := it1 c
  --> c1 : 0 < t;  c2 : 0 < ∑ w ∈ range 24, if e ≤ ∑ a ∈ range 13, B a w - se w then 1 else 0
  --> c3 : (∑ a ∈ range 13, if 0 < R a ∧ I a < 16384 ∧ J a < 16384 ∧ J a ≤ I a + 2 ^ L a ∧ (I a = 0 ∨ ed (I a) ≤ R a - r) ∧ (16384 ≤ J a + 2 ^ L a ∨ R a + r ≤ ed (J a + 2 ^ L a)) then 0 else 1) = 0
  obtain ⟨w,hw,c2⟩ := it3 c2
  --> w : ℕ;  hw : w < 24;  c2 : e ≤ ∑ a ∈ range 13, B a w - se w
  replace c3 := it2 c3
  --> c3 : ∀ a ∈ range 13, …
  clear c
  let q : Space := !₂[x,y,z]
  have Re (a) : ‖q-PP a‖=R a := by rw [nrm]; /-> ⊢ √((q - PP a).ofLp 0 ^ 2 + (q - PP a).ofLp 1 ^ 2 + (q - PP a).ofLp 2 ^ 2) = R a -/ rfl
  have D (a) : ‖(p-PP a)-(q-PP a)‖≤ r := by rwa [sub_sub_sub_cancel_right]
  have b (c a) (ha:a∈range 13) : B a c≤ ch a c ‖p-PP a‖ := by
    obtain ⟨_,i,j,k,l,m⟩ := c3 a ha
    --> left✝ : 0 < R a;  i : I a < 16384;  j : J a < 16384;  k : J a ≤ I a + 2 ^ L a
    --> l : I a = 0 ∨ ed (I a) ≤ R a - r;  m : 16384 ≤ J a + 2 ^ L a ∨ R a + r ≤ ed (J a + 2 ^ L a)
    have n := abs_le.1 ((abs_norm_sub_norm_le _ _).trans (D a))
    --> n : -r ≤ ‖p - PP a‖ - ‖q - PP a‖ ∧ ‖p - PP a‖ - ‖q - PP a‖ ≤ r
    rw [Re] at n
    --> n : -r ≤ ‖p - PP a‖ - R a ∧ ‖p - PP a‖ - R a ≤ r
    have G : Rg (I a) (J a+2^L a) ‖p-PP a‖ := ⟨hp a,i,l.elim (fun l=>by rw [l,ed0]; positivity) (fun l=>by linarith [n.1]),fun s=>by linarith [n.2,m.resolve_left (not_le.2 s)]⟩
    rcases G.cut (I a+2^L a) with g|g
    --> g : Rg (I a) (I a + 2 ^ L a) ‖p - PP a‖
    · exact (min_le_left _ _).trans (Tbl h hB a c (mem_range.1 ha) _ _ g)
    --> g : Rg (I a + 2 ^ L a) (J a + 2 ^ L a) ‖p - PP a‖
    · exact (min_le_right _ _).trans (Tbl h hB a c (mem_range.1 ha) _ _ ⟨g.1,j,(edm k g.2.1).trans g.2.2.1,g.2.2.2⟩)
  refine good (v:=v) B b hw c1 c2 ?_
  --> ⊢ ‖Vf p‖ ≤ v
  refine (norm_le_insert' _ (∑a∈range 13,(H a/R a)•(q-PP a))).trans (add_le_add (le_of_eq ?_) ?_)
  --> ⊢ ‖∑ a ∈ range 13, (H a / R a) • (q - PP a)‖ = √((∑ a ∈ range 13, H a / R a * (x - XT a 0)) ^ 2 + (∑ a ∈ range 13, H a / R a * (y - XT a 1)) ^ 2 + (∑ a ∈ range 13, H a / R a * (z - XT a 2)) ^ 2)
  · rw [nrm]; /-> ⊢ √((∑ a ∈ range 13, (H a / R a) • (q - PP a)).ofLp 0 ^ 2 + (∑ a ∈ range 13, (H a / R a) • (q - PP a)).ofLp 1 ^ 2 + (∑ a ∈ range 13, (H a / R a) • (q - PP a)).ofLp 2 ^ 2) = … -/ simp [q,PP,XT]
  --> ⊢ ‖Vf p - ∑ a ∈ range 13, (H a / R a) • (q - PP a)‖ ≤ ∑ a ∈ range 13, (H a - B a 25 + |H a| * if 1.2 * r < R a then r / √(R a * (R a - r)) else 2)
  rw [Vf,←sum_sub_distrib]
  --> ⊢ ‖∑ x ∈ range 13, ((hf x ‖p - PP x‖ / ‖p - PP x‖) • (p - PP x) - (H x / R x) • (q - PP x))‖ ≤ …
  refine norm_sum_le_of_le _ fun a ha=>?_
  --> a : ℕ;  ha : a ∈ range 13
  --> ⊢ ‖(hf a ‖p - PP a‖ / ‖p - PP a‖) • (p - PP a) - (H a / R a) • (q - PP a)‖ ≤ H a - B a 25 + …
  rw [←Re]
  --> ⊢ ‖… - (H a / ‖q - PP a‖) • (q - PP a)‖ ≤ H a - B a 25 + |H a| * if 1.2 * r < ‖q - PP a‖ then r / √(‖q - PP a‖ * (‖q - PP a‖ - r)) else 2
  refine dirn _ _ (hp a) (by rw [Re]; exact (c3 a ha).1) (D a) ?_
  --> ⊢ |hf a ‖p - PP a‖ - H a| ≤ H a - B a 25
  have b1 : B a 25≤ hf a ‖p-PP a‖ := b 25 a ha
  have b2 : B a 26≤  -hf a ‖p-PP a‖ := b 26 a ha
  simp only [H,abs_le]; /-> ⊢ -((B a 25 - B a 26) / 2 - B a 25) ≤ hf a ‖p - PP a‖ - (B a 25 - B a 26) / 2 ∧ hf a ‖p - PP a‖ - (B a 25 - B a 26) / 2 ≤ (B a 25 - B a 26) / 2 - B a 25 -/ constructor <;> linarith only [b1,b2]
lemma treeok (n x y z s) (c:tree n x y z s=1) (a:|p 0-x|≤ s) (b:|p 1-y|≤ s) (d:|p 2-z|≤ s) : Good p := by
  induction n generalizing x y z s with
  --> c : tree 0 x y z s = 1
  | zero => rw [tree] at c; /-> c : (if 0 = 0 then 0 else if cell x y z (1.7321 * s) = 1 then 1 else if (∑ m ∈ range 8, if tree (0 - 1) (x + (↑(m / 4) - 0.5) * s) (y + (↑(m / 2 % 2) - 0.5) * s) (z + (↑(m % 2) - 0.5) * s) (s / 2) = 1 then 0 else 1) = 0 then 1 else 0) = 1 -/ simp at c
  | succ n ih =>
    --> ih : ∀ (x y z s : ℝ), tree n x y z s = 1 → |p.ofLp 0 - x| ≤ s → |p.ofLp 1 - y| ≤ s → |p.ofLp 2 - z| ≤ s → Good p
    --> c : tree (n + 1) x y z s = 1
    rw [tree] at c
    --> c : (if n + 1 = 0 then 0 else if cell x y z (1.7321 * s) = 1 then 1 else if (∑ m ∈ range 8, if tree (n + 1 - 1) (x + (↑(m / 4) - 0.5) * s) (y + (↑(m / 2 % 2) - 0.5) * s) (z + (↑(m % 2) - 0.5) * s) (s / 2) = 1 then 0 else 1) = 0 then 1 else 0) = 1
    simp only [Nat.succ_ne_zero,if_false,dite_eq_ite,Nat.add_sub_cancel] at c
    --> c : (if cell x y z (1.7321 * s) = 1 then 1 else if (∑ x_1 ∈ range 8, if tree n (x + (↑(x_1 / 4) - 0.5) * s) (y + (↑(x_1 / 2 % 2) - 0.5) * s) (z + (↑(x_1 % 2) - 0.5) * s) (s / 2) = 1 then 0 else 1) = 0 then 1 else 0) = 1
    by_cases k:cell x y z (1.7321*s)=1
    --> k : cell x y z (1.7321 * s) = 1
    · have s0 := (abs_nonneg _).trans a
      --> s0 : 0 ≤ s
      refine cellok h hB hp k (le_of_sq_le_sq ?_ (by positivity))
      --> ⊢ ‖p - !₂[x, y, z]‖ ^ 2 ≤ (1.7321 * s) ^ 2
      have Q {t:ℝ} (h:|t|≤ s) : t^2≤ s^2 := sq_le_sq' (abs_le.1 h).1 (abs_le.1 h).2
      rw [nsq]; change (p 0-x)^2+(p 1-y)^2+(p 2-z)^2≤ _
      --> ⊢ (p.ofLp 0 - x) ^ 2 + (p.ofLp 1 - y) ^ 2 + (p.ofLp 2 - z) ^ 2 ≤ (1.7321 * s) ^ 2
      linarith [Q a,Q b,Q d,sq_nonneg s]
    --> k : ¬cell x y z (1.7321 * s) = 1
    rw [if_neg k] at c
    --> c : (if … then 1 else 0) = 1
    have Q {t x:ℝ} (h:|t-x|≤ s) : ∃i:ℕ,i<2 ∧ |t-(x+(i-0.5)*s)|≤ s/2 := by
      simp only [abs_le] at h ⊢
      --> h : -s ≤ t - x ∧ t - x ≤ s
      --> ⊢ ∃ i < 2, -(s / 2) ≤ t - (x + (↑i - 0.5) * s) ∧ t - (x + (↑i - 0.5) * s) ≤ s / 2
      rcases le_total t x with l|l
      --> l : t ≤ x
      · refine ⟨0,by omega,?_,?_⟩ <;> push_cast <;> linarith
      --> l : x ≤ t
      · refine ⟨1,by omega,?_,?_⟩ <;> push_cast <;> linarith
    obtain ⟨i,_,a⟩ := Q a
    --> i : ℕ;  left✝ : i < 2;  a : |p.ofLp 0 - (x + (↑i - 0.5) * s)| ≤ s / 2
    obtain ⟨j,_,b⟩ := Q b
    --> j : ℕ;  left✝ : j < 2;  b : |p.ofLp 1 - (y + (↑j - 0.5) * s)| ≤ s / 2
    obtain ⟨k,_,d⟩ := Q d
    --> k : ℕ;  left✝ : k < 2;  d : |p.ofLp 2 - (z + (↑k - 0.5) * s)| ≤ s / 2
    obtain ⟨m,hm,rfl,rfl,rfl⟩ : ∃m<8,m/4=i ∧ m/2%2=j ∧ m%2=k := ⟨4*i+2*j+k,by omega⟩
    exact ih _ _ _ _ (it2 (it1 c) m (mem_range.2 hm)) a b d
lemma allgood (C:Ce.Facts) (X:∀a<13,‖PP a‖≤ 100) : Good p := by
  by_cases n:‖p‖≤ 30000
  --> n : ‖p‖ ≤ 30000
  · have k (k) := abs_le.1 ((PiLp.norm_apply_le p k).trans n)
    --> k : ∀ (k : Fin 3), -30000 ≤ p.ofLp k ∧ p.ofLp k ≤ 30000
    refine treeok h hB hp _ _ _ _ _ C.1 ?_ ?_ ?_ <;> rw [abs_le] <;> constructor <;> linarith [k 0,k 1,k 2]
  --> n : ¬‖p‖ ≤ 30000
  have b (c a) (ha:a∈range 13) : Lo a c 16383≤ ch a c ‖p-PP a‖ := by
    rw [mem_range] at ha
    --> ha : a < 13
    refine Lol ⟨hp a,by omega,?_,by simp⟩ h hB a c ha
    --> ⊢ ed 16383 ≤ ‖p - PP a‖
    norm_num [ed]; /-> ⊢ 49149 / 2 ≤ ‖p - PP a‖ -/ linarith [X a ha,norm_sub_norm_le p (PP a)]
  refine good (w:=23) _ b (by omega) C.2.1 C.2.2.1 (norm_sum_le_of_le _ fun a ha=>?_)
  --> a : ℕ;  ha : a ∈ range 13
  --> ⊢ ‖(hf a ‖p - PP a‖ / ‖p - PP a‖) • (p - PP a)‖ ≤ max (-Lo a 25 16383) (-Lo a 26 16383)
  rw [norm_smul,norm_div,norm_norm,div_mul_cancel₀ _ (hp a).ne',max_comm]
  --> ⊢ ‖hf a ‖p - PP a‖‖ ≤ max (-Lo a 26 16383) (-Lo a 25 16383)
  exact max_le_max (le_neg.1 (b 26 a ha)) (neg_le_neg (b 25 a ha))
end
end

-- Module Main
def Main.Facts : Prop :=
  (∀ «a» : ℕ, «a» < (13 : ℕ) → ((Real.sqrt ((((Numerics.«XX» «a» (0 : ℕ)) ^ (2 : ℕ)) + ((Numerics.«XX» «a» (1 : ℕ)) ^ (2 : ℕ))) + ((Numerics.«XX» «a» (2 : ℕ)) ^ (2 : ℕ)))) ≤ (100 : ℝ))) ∧
  ((-(65.497 : ℝ)) ≤ ((((Numerics.«EN» - (Numerics.«EC» / (2 : ℝ))) + ((16 : ℝ) * (Numerics.«lev» (0 : ℕ)))) - ((2 : ℝ) * Numerics.«EP»)))) ∧
  True
theorem Facts.Up (h : _root_.Facts) : Up.Facts :=
  ⟨h.1, h.2.1, h.2.2.1, trivial⟩
theorem Facts.An (h : _root_.Facts) : An.Facts :=
  ⟨h.2.2.2.1, h.2.2.2.2.1, h.2.2.2.2.2.1, trivial⟩
theorem Facts.Bi (h : _root_.Facts) : Bi.Facts :=
  ⟨h.2.2.2.2.2.2.1, h.2.2.2.2.2.2.2.1, trivial⟩
theorem Facts.Ce (h : _root_.Facts) : Ce.Facts :=
  ⟨h.2.2.2.2.2.2.2.2.1, h.2.2.2.2.2.2.2.2.2.1, h.2.2.2.2.2.2.2.2.2.2.1, trivial⟩
theorem Facts.Main (h : _root_.Facts) : Main.Facts :=
  ⟨h.2.2.2.2.2.2.2.2.2.2.2.1, h.2.2.2.2.2.2.2.2.2.2.2.2.1, trivial⟩
section
open QM Numerics Finset
lemma iexp {z:ℝ} (h:0<z) (P:Space) : ∫x:Space,Real.exp (-z*‖x-P‖)^2=Real.pi/z^3 := by
  have m : ((0,0,0):ℕ×ℤ×ℕ)∈hydrogenShells 1 := by simp [hydrogenShells]
  have := hydrogenState_orthonormal h m m
  --> this : ∫ (x : Space), hydrogenState z (0, 0, 0) x * hydrogenState z (0, 0, 0) x = if (0, 0, 0) = (0, 0, 0) then 1 else 0
  simp only [hydrogenState_zero h,←sq,mul_pow,integral_const_mul,if_true] at this
  --> this : √(z ^ 3 / Real.pi) ^ 2 * ∫ (a : Space), Real.exp (-z * ‖a‖) ^ 2 = 1
  rw [Real.sq_sqrt (by positivity)] at this
  --> this : z ^ 3 / Real.pi * ∫ (a : Space), Real.exp (-z * ‖a‖) ^ 2 = 1
  rw [integral_sub_right_eq_self (fun x:Space=>Real.exp (-z*‖x‖)^2),eq_inv_of_mul_eq_one_right this,inv_div]
lemma prn (h:An.Facts) (B:Bi.Facts) (a) (ha:a<13) : ∫x,pr a x^2≤ ∑k∈range 6,bb a k*(Real.pi/(ze a+(k:ℝ)/2)^3) := by
  have z := h.2.2.1 a ha
  --> z : 0 < ze a
  have e (k:ℕ) := iexp (z:=ze a+(k:ℝ)/2) (by positivity) (PP a)
  --> e : ∀ (k : ℕ), ∫ (x : Space), Real.exp (-(ze a + ↑k / 2) * ‖x - PP a‖) ^ 2 = Real.pi / (ze a + ↑k / 2) ^ 3
  have i (k) (_:k∈range 6) := (Integrable.of_integral_ne_zero ((e k).trans_ne (by positivity))).const_mul (bb a k)
  --> i : ∀ k ∈ range 6, Integrable (fun x => bb a k * Real.exp (-(ze a + ↑k / 2) * ‖x - PP a‖) ^ 2) volume
  simp only [←e,←integral_const_mul]
  --> ⊢ ∫ (x : Space), pr a x ^ 2 ≤ ∑ x ∈ range 6, ∫ (a_1 : Space), bb a x * Real.exp (-(ze a + ↑x / 2) * ‖a_1 - PP a‖) ^ 2
  rw [←integral_finset_sum _ i]
  --> ⊢ ∫ (x : Space), pr a x ^ 2 ≤ ∫ (a_1 : Space), ∑ i ∈ range 6, bb a i * Real.exp (-(ze a + ↑i / 2) * ‖a_1 - PP a‖) ^ 2
  refine integral_mono_of_nonneg (.of_forall fun x=>sq_nonneg _) (integrable_finset_sum _ i) ?_
  --> ⊢ (fun x => pr a x ^ 2) ≤ᵐ[volume] fun a_1 => …
  filter_upwards [Measure.ae_ne volume (PP a)] with x hx
  --> x : Space;  hx : x ≠ PP a
  --> ⊢ pr a x ^ 2 ≤ ∑ i ∈ range 6, bb a i * Real.exp (-(ze a + ↑i / 2) * ‖x - PP a‖) ^ 2
  rw [pr,mul_pow]
  --> ⊢ Real.exp (-ze a * ‖x - PP a‖) ^ 2 * gf a ‖x - PP a‖ ^ 2 ≤ …
  refine (mul_le_mul_of_nonneg_left (env h B a ha (norm_sub_pos_iff.2 hx)) (sq_nonneg _)).trans_eq ?_
  --> ⊢ Real.exp (-ze a * ‖x - PP a‖) ^ 2 * ∑ k ∈ range 6, bb a k * Real.exp (-↑k * ‖x - PP a‖) = …
  rw [mul_sum]; refine sum_congr rfl fun k _=>?_
  --> k : ℕ;  x✝ : k ∈ range 6
  --> ⊢ Real.exp (-ze a * ‖x - PP a‖) ^ 2 * (bb a k * Real.exp (-↑k * ‖x - PP a‖)) = bb a k * Real.exp (-(ze a + ↑k / 2) * ‖x - PP a‖) ^ 2
  rw [mul_left_comm]; simp only [sq,←Real.exp_add]; congr 2; /-> ⊢ -ze a * ‖x - PP a‖ + -ze a * ‖x - PP a‖ + -↑k * ‖x - PP a‖ = -(ze a + ↑k / 2) * ‖x - PP a‖ + -(ze a + ↑k / 2) * ‖x - PP a‖ -/ ring
noncomputable def ow (w:ℕ) (x:Space) := ∑a∈range 13,cloud a w ‖x-PP a‖-se w
noncomputable def om : Space→ℝ := (range 24).sup' (by simp) ow
lemma omw : Weight om := by
  refine sup'_induction _ _ (p:=fun f:Space→ℝ=>Weight f) (fun f a g b=>?_) fun w _=>?_
  --> f : Space → ℝ;  a : Weight f;  g : Space → ℝ;  b : Weight g  ⊢ Weight (f ⊔ g)
  · have : f⊔g=fun x=>(f x+g x+|f x-g x|)/2 := by ext x; simp only [Pi.sup_apply]; /-> x : Space  ⊢ max (f x) (g x) = (f x + g x + |f x - g x|) / 2 -/ grind
    rw [this]; /-> ⊢ Weight fun x => (f x + g x + |f x - g x|) / 2 -/ fun_prop
  --> w : ℕ;  x✝ : w ∈ range 24  ⊢ Weight (ow w)
  have this (a k) : Weight fun x:Space=>softCoulomb (1/√(ww w+vv k)) ‖x-PP a‖ :=
    Weight.mono (Weight.const _) (Continuous.aestronglyMeasurable (by unfold softCoulomb; fun_prop)) fun x=>abs_softCoulomb_le (by positivity) _
  exact Weight.sub (Weight.sum _ fun a _=>Weight.sum _ fun k _=>(this a k).const_mul _) (Weight.const _)
noncomputable def vt (x:Space) := om x-∑a∈range 7,ZZ a/‖x-PP a‖
lemma ons (x:Config 16) (hx:∀i j,i≠j→x i≠x j) (h:An.Facts) : ∑i,vt (x i)+(EN-EC/2)≤ (molecule 16 8 nuclei).potential x := by
  have this (i) : ∃w∈range 24,om (x i)=ow w (x i) := by rw [om,Finset.sup'_apply]; /-> ⊢ ∃ w ∈ range 24, ((range 24).sup' om._proof_1 fun a => ow a (x i)) = ow w (x i) -/ exact exists_mem_eq_sup' _ _
  choose w hw e using this
  --> w : Fin 16 → ℕ;  hw : ∀ (i : Fin 16), w i ∈ range 24;  e : ∀ (i : Fin 16), om (x i) = ow (w i) (x i)
  have o := (onsager_clouds x (fun i=>h.2.1 _ (mem_range.1 (hw i))) (range 13×ˢrange 14) (fun a=>qq a.1 a.2) (fun a=>PP a.1) (v:=fun a=>vv a.2) fun a ha=>(h.1 _ (mem_range.1 (mem_product.1 ha).2)).2).trans
    (sum_le_sum fun i _=>sum_le_sum fun j hj=>softCoulomb_le _ (norm_sub_pos_iff.2 (hx i j (mem_Iio.1 hj).ne')))
  --> o : ∑ i, (∑ a ∈ range 13 ×ˢ range 14, qq a.1 a.2 * softCoulomb (1 / √(ww (w i) + vv a.2)) ‖x i - PP a.1‖ - 1 / √(2 * Real.pi * ww (w i))) - (∑ a ∈ range 13 ×ˢ range 14, ∑ b ∈ range 13 ×ˢ range 14, qq a.1 a.2 * softCoulomb (1 / √(vv a.2 + vv b.2)) ‖PP a.1 - PP b.1‖ * qq b.1 b.2) / 2 ≤ ∑ i, ∑ i_1 < i, 1 / ‖x i - x i_1‖
  have d (a b) : (if a≠b then √((XX a 0-XX b 0)^2+(XX a 1-XX b 1)^2+(XX a 2-XX b 2)^2) else 0)=‖PP a-PP b‖ := by
    by_cases k:a=b
    --> k : a = b
    · simp [k]
    --> k : ¬a = b
    · rw [if_pos k,nrm]; /-> ⊢ … = √((PP a - PP b).ofLp 0 ^ 2 + (PP a - PP b).ofLp 1 ^ 2 + (PP a - PP b).ofLp 2 ^ 2) -/ rfl
  simp only [sum_product,sum_sub_distrib,PP] at o
  --> o : ∑ x_1, ∑ x_2 ∈ range 13, ∑ x_3 ∈ range 14, qq x_2 x_3 * softCoulomb (1 / √(ww (w x_1) + vv x_3)) ‖x x_1 - !₂[XX x_2 0, XX x_2 1, XX x_2 2]‖ - ∑ x, 1 / √(2 * Real.pi * ww (w x)) - (∑ x ∈ range 13, ∑ x_1 ∈ range 14, ∑ x_2 ∈ range 13, ∑ x_3 ∈ range 14, qq x x_1 * softCoulomb (1 / √(vv x_1 + vv x_3)) ‖!₂[XX x 0, XX x 1, XX x 2] - !₂[XX x_2 0, XX x_2 1, XX x_2 2]‖ * qq x_2 x_3) / 2 ≤ ∑ i, ∑ i_1 < i, 1 / ‖x i - x i_1‖
  simp only [molecule,coulomb,nuc,sum_nucleiOf,nuclearRepulsion_nucleiOf,EN,EC,d,sfe,vt,e,ow,cloud,se,sum_sub_distrib,PP]
  linarith
lemma lower (h:An.Facts) (B:Bi.Facts) (C:Ce.Facts) (X:∀a<13,‖PP a‖≤ 100) : EN-EC/2+16*lev 0-2*EP≤ quantity := by
  have wv : Weight vt := by have := omw; unfold vt; /-> this : Weight om  ⊢ Weight fun x => om x - ∑ a ∈ range 7, ZZ a / ‖x - PP a‖ -/ fun_prop
  have O := onebody h wv (lev 0) fun x hx=>by
    --> x : Space;  hx : ∀ (a : ℕ), x ≠ PP a
    --> ⊢ 0 < th x ∧ lev 0 + ‖Vf x‖ ^ 2 / (2 * th x) ≤ vt x + ∑ a ∈ range 13, (bf a ‖x - PP a‖ + ZZ a / ‖x - PP a‖)
    obtain ⟨t,w,hw,g⟩ := allgood h B (fun a=>norm_sub_pos_iff.2 (hx a)) C X
    --> t : 0 < th x;  w : ℕ;  hw : w < 24
    --> g : lev 0 + ‖Vf x‖ ^ 2 / (2 * th x) ≤ ∑ a ∈ range 13, (bf a ‖x - PP a‖ + cloud a w ‖x - PP a‖) - se w
    have l : ow w x≤ om x := le_sup' ow (mem_range.2 hw) x
    have : ∑a∈range 13,ZZ a/‖x-PP a‖=∑a∈range 7,ZZ a/‖x-PP a‖ := by simp [sum_range_succ,ZZ]
    simp only [sum_add_distrib,vt,ow] at g l ⊢
    --> l : ∑ a ∈ range 13, cloud a w ‖x - PP a‖ - se w ≤ om x
    --> g : lev 0 + ‖Vf x‖ ^ 2 / (2 * th x) ≤ ∑ x_1 ∈ range 13, bf x_1 ‖x - PP x_1‖ + ∑ x_1 ∈ range 13, cloud x_1 w ‖x - PP x_1‖ - se w
    --> ⊢ 0 < th x ∧ lev 0 + ‖Vf x‖ ^ 2 / (2 * th x) ≤ om x - ∑ a ∈ range 7, ZZ a / ‖x - PP a‖ + (∑ x_1 ∈ range 13, bf x_1 ‖x - PP x_1‖ + ∑ a ∈ range 13, ZZ a / ‖x - PP a‖)
    exact ⟨t,by linarith⟩
  --> O : ∀ (u : Space → ℝ), Test u → lev 0 * ∫ (x : Space), u x ^ 2 ≤ form₁ vt u u + ∑ a ∈ range 13, 3 * ze a ^ 5 / (8 * Real.pi) * (∫ (x : Space), pr a x * u x) ^ 2
  have R := regular_molecule 16 8 nuclei
  --> R : Regular (molecule 16 8 nuclei)
  refine R.le_groundEnergy_iff_states.2 fun ψ ⟨s,c,p,n⟩=>?_
  --> ψ : (Fin 16 → Space) → ℝ;  x✝ : (molecule 16 8 nuclei).IsState ψ;  s : ContDiff ℝ (↑⊤) ψ
  --> c : HasCompactSupport ψ;  p : (molecule 16 8 nuclei).Allowed ψ
  --> n : ∫ (x : Fin 16 → Space), ψ x ^ 2 = 1
  --> ⊢ EN - EC / 2 + 16 * lev 0 - 2 * EP ≤ (molecule 16 8 nuclei).energy ψ
  have t : Test ψ := ⟨s,c⟩
  have z (a) (ha:a∈range 13) : 0≤ 3*ze a^5/(8*Real.pi) := by have := h.2.2.1 a (mem_range.1 ha); /-> this : 0 < ze a -/ positivity
  have r (a) (ha:a∈range 13) : Rapid (pr a) := by
    have := h.2.2.1 a (mem_range.1 ha)
    --> this : 0 < ze a
    exact Rapid.mul_slow (by fun_prop (disch:=assumption)) (gslow h a _).1
  have F (s) := filling_squares (up:=8) s (by omega) p t wv r z O
  --> F : ∀ (s : ℕ), (↑(spinCount 16 8 s) * lev 0 - ∑ a ∈ range 13, 3 * ze a ^ 5 / (8 * Real.pi) * ∫ (y : Space), pr a y ^ 2) * ∫ (x : Config 16), ψ x ^ 2 ≤ ∑ i with spin 8 i = s, ((∫ (x : Config 16), gradSqOf i ψ x) / 2 + ∫ (x : Config 16), vt (x i) * ψ x ^ 2)
  have A := add_spins (F 0) (F 1)
  --> A : ((↑(spinCount 16 8 0) * lev 0 - ∑ a ∈ range 13, 3 * ze a ^ 5 / (8 * Real.pi) * ∫ (y : Space), pr a y ^ 2) * ∫ (x : Config 16), ψ x ^ 2) + (↑(spinCount 16 8 1) * lev 0 - ∑ a ∈ range 13, 3 * ze a ^ 5 / (8 * Real.pi) * ∫ (y : Space), pr a y ^ 2) * ∫ (x : Config 16), ψ x ^ 2 ≤ ∑ i, ((∫ (x : Config 16), gradSqOf i ψ x) / 2 + ∫ (x : Config 16), vt (x i) * ψ x ^ 2)
  have P : _≤ EP := sum_le_sum fun a ha=>mul_le_mul_of_nonneg_left (prn h B a (mem_range.1 ha)) (z a ha)
  --> P : ∑ i ∈ range 13, 3 * ze i ^ 5 / (8 * Real.pi) * ∫ (x : Space), pr i x ^ 2 ≤ EP
  have W := R.weight
  --> W : Weight (molecule 16 8 nuclei).potential
  have i (i:Fin 16) : Integrable fun x:Config 16=>vt (x i)*ψ x^2 := by fun_prop
  have j := integrable_finset_sum univ fun k _=>i k
  --> j : Integrable (fun a => ∑ i, vt (a i) * ψ a ^ 2) volume
  have k : Integrable fun x=>(EN-EC/2)*ψ x^2 := by fun_prop
  have M : ∫x,(∑i,vt (x i)*ψ x^2)+(EN-EC/2)*ψ x^2≤ ∫x,(molecule 16 8 nuclei).potential x*ψ x^2 := by
    refine integral_mono_ae (j.add k) (W.mul_rapid (by fun_prop)).integrable ?_
    --> ⊢ (fun x => …) ≤ᵐ[volume] fun x => …
    filter_upwards [ae_distinct (N:=16)] with x hx
    --> x : Fin 16 → Space;  hx : ∀ (i j : Fin 16), i ≠ j → x i ≠ x j
    --> ⊢ ∑ i, vt (x i) * ψ x ^ 2 + (EN - EC / 2) * ψ x ^ 2 ≤ (molecule 16 8 nuclei).potential x * ψ x ^ 2
    rw [←sum_mul,←add_mul]
    --> ⊢ (∑ i, vt (x i) + (EN - EC / 2)) * ψ x ^ 2 ≤ (molecule 16 8 nuclei).potential x * ψ x ^ 2
    exact mul_le_mul_of_nonneg_right (ons x hx h) (sq_nonneg _)
  rw [integral_add j k,integral_finset_sum _ fun k _=>i k,integral_const_mul,n] at M
  --> M : (∑ i, ∫ (a : Config 16), vt (a i) * ψ a ^ 2) + (EN - EC / 2) * 1 ≤ …
  rw [energy_eq W t.trial]
  --> ⊢ EN - EC / 2 + 16 * lev 0 - 2 * EP ≤ ∑ i, (∫ (x : Config 16), gradSqOf i ψ x) / (2 * (molecule 16 8 nuclei).mass i) + ∫ (x : Fin 16 → Space), (molecule 16 8 nuclei).potential x * ψ x ^ 2
  simp only [n,sum_add_distrib,show spinCount 16 8 0=8 from rfl,show spinCount 16 8 1=8 from rfl,Nat.cast_ofNat] at A
  --> A : (8 * lev 0 - …) * 1 + (8 * lev 0 - …) * 1 ≤ ∑ x, (∫ (x_1 : Config 16), gradSqOf x ψ x_1) / 2 + ∑ x, ∫ (x_1 : Config 16), vt (x_1 x) * ψ x_1 ^ 2
  simp only [show ∀i,(molecule 16 8 nuclei).mass i=1 from fun _=>rfl,mul_one]
  --> ⊢ EN - EC / 2 + 16 * lev 0 - 2 * EP ≤ ∑ x, (∫ (x_1 : Config 16), gradSqOf x ψ x_1) / 2 + …
  linarith
theorem main : Facts → Claim (-65.497) ∧ ¬Claim (-49.0472) := fun h=>
  ⟨le_trans h.Main.2.1 (lower h.An h.Bi h.Ce fun a ha=>by rw [nrm]; exact h.Main.1 a ha),not_le.2 (upper h.Up)⟩
end
```
